# A small distortion of C₁₆H₂₉N₅O₇: bounds proved in Lean

## Problem

I want rigorous lower and upper bounds on the change in the ground-state energy of the peptide GSQL (C₁₆H₂₉N₅O₇) when the N21–H52 bond is stretched by about 0.3 bohr, in hartree. The number after an element's symbol is that nucleus's place in the list, counted from 1. The Hamiltonian is the nonrelativistic Coulomb one, with fixed point nuclei, and each energy includes their repulsion. The Lean file below gives their positions in bohr. Each energy is the infimum over states of every spin.

## Result

The exact value is between -14.42871 and 14.28940.

## The claim in Lean 4

```lean
import Mathlib

open MeasureTheory

abbrev Space := EuclideanSpace ℝ (Fin 3)

/-- `N` quantum particles: their masses, their potential energy, and a condition on their wave function. -/
structure Particles (N : ℕ) where
  mass : Fin N → ℝ
  potential : (Fin N → Space) → ℝ
  Allowed : ((Fin N → Space) → ℝ) → Prop

def Particles.IsState {N : ℕ} (S : Particles N) (ψ : (Fin N → Space) → ℝ) : Prop :=
  ContDiff ℝ (⊤ : ℕ∞) ψ ∧ HasCompactSupport ψ ∧ S.Allowed ψ ∧ ∫ x, ψ x ^ 2 = 1

noncomputable def kinetic {N : ℕ} (mass : Fin N → ℝ) (ψ : (Fin N → Space) → ℝ)
    (x : Fin N → Space) : ℝ :=
  ∑ i, ∑ k, fderiv ℝ ψ x (Pi.single i (EuclideanSpace.single k 1)) ^ 2 / (2 * mass i)

noncomputable def Particles.energy {N : ℕ} (S : Particles N) (ψ : (Fin N → Space) → ℝ) : ℝ :=
  ∫ x, (kinetic S.mass ψ x + S.potential x * ψ x ^ 2)

noncomputable def Particles.groundEnergy {N : ℕ} (S : Particles N) : ℝ :=
  sInf (S.energy '' {ψ | S.IsState ψ})

/-- The Pauli principle for electrons, of which the first `up` have spin up and the rest spin down. -/
def Pauli {N : ℕ} (up : ℕ) (ψ : (Fin N → Space) → ℝ) : Prop :=
  ∀ i j : Fin N, i ≠ j → (i.val < up ↔ j.val < up) → ∀ x, ψ (x ∘ Equiv.swap i j) = -ψ x

/-- The Coulomb energy of electrons at `x`, among nuclei given as (charge, position). -/
noncomputable def coulomb {N : ℕ} (nuclei : List (ℝ × Space)) (x : Fin N → Space) : ℝ :=
  ∑ i, ((∑ j ∈ Finset.Iio i, 1 / ‖x i - x j‖) - (nuclei.map fun n => n.1 / ‖x i - n.2‖).sum)

/-- The Coulomb repulsion of the nuclei, with each pair counted once. -/
noncomputable def nuclearRepulsion : List (ℝ × Space) → ℝ
  | [] => 0
  | n :: rest => (rest.map fun m => n.1 * m.1 / ‖n.2 - m.2‖).sum + nuclearRepulsion rest

/-- `N` electrons, `up` of them with spin up, among fixed nuclei. -/
noncomputable def molecule (N up : ℕ) (nuclei : List (ℝ × Space)) : Particles N where
  mass _ := 1
  potential x := coulomb nuclei x + nuclearRepulsion nuclei
  Allowed := Pauli up

/-- The same particles, with a further condition on their wave function. -/
def Particles.restrict {N : ℕ} (S : Particles N) (P : ((Fin N → Space) → ℝ) → Prop) : Particles N :=
  { S with Allowed := fun ψ => S.Allowed ψ ∧ P ψ }

/-- The same particles, with `V` added to their potential energy. -/
def Particles.perturb {N : ℕ} (S : Particles N) (V : (Fin N → Space) → ℝ) : Particles N :=
  { S with potential := fun x => S.potential x + V x }

/-- The energy levels, by the min-max principle. They are counted from 0, with multiplicity. -/
noncomputable def Particles.level {N : ℕ} (S : Particles N) (k : ℕ) : ℝ :=
  sInf {E | ∃ ψ : Fin (k + 1) → (Fin N → Space) → ℝ, ∀ c : Fin (k + 1) → ℝ, ∑ a, c a ^ 2 = 1 →
    S.IsState (∑ a, c a • ψ a) ∧ S.energy (∑ a, c a • ψ a) ≤ E}

noncomputable def mean {N : ℕ} (f ψ : (Fin N → Space) → ℝ) : ℝ :=
  ∫ x, f x * ψ x ^ 2

/-- The value of `A` in the ground state, or its least value if there are several: the lower limit of
`A ψ` as the energy of `ψ` tends to the lowest. -/
noncomputable def Particles.groundValue {N : ℕ} (S : Particles N) (A : ((Fin N → Space) → ℝ) → ℝ) : ℝ :=
  sSup {a | ∃ ε > 0, ∀ ψ, S.IsState ψ → S.energy ψ ≤ S.groundEnergy + ε → a ≤ A ψ}

noncomputable def moved : List (ℝ × Space) :=
  [(6, !₂[3.553, 8.463, 6.383]), (6, !₂[1.039, 7.086, 6.015]), (6, !₂[-0.102, 6.377, 8.568]),
   (6, !₂[1.477, 4.747, 4.363]), (6, !₂[-0.933, 3.29, 3.66]), (7, !₂[-0.267, 0.993, 2.347]),
   (6, !₂[-1.569, -1.162, 2.711]), (8, !₂[-3.158, -1.412, 4.348]), (6, !₂[-0.807, -3.381, 0.997]),
   (6, !₂[0.737, -5.301, 2.519]), (6, !₂[-0.834, -6.643, 4.525]), (6, !₂[0.782, -8.48, 6.026]),
   (7, !₂[-0.512, -9.741, 7.836]), (8, !₂[3.012, -8.821, 5.655]), (7, !₂[0.63, -2.596, -1.188]),
   (6, !₂[-0.445, -1.856, -3.359]), (8, !₂[-2.681, -2.027, -3.851]), (6, !₂[1.428, -0.733, -5.26]),
   (6, !₂[2.291, 1.9, -4.348]), (8, !₂[3.538, 1.673, -1.984]), (7, !₂[0.133, -0.556, -7.641]),
   (6, !₂[1.28, 0.038, -9.835]), (8, !₂[3.515, 0.556, -9.957]), (6, !₂[-0.43, 0.03, -12.166]),
   (7, !₂[-3.067, -0.608, -11.839]), (6, !₂[-2.697, 4.916, 2.075]), (8, !₂[-3.933, 6.647, 2.861]),
   (8, !₂[-2.717, 4.225, -0.359]), (1, !₂[3.279, 10.167, 7.498]), (1, !₂[4.361, 9.005, 4.571]),
   (1, !₂[4.901, 7.257, 7.363]), (1, !₂[-0.27, 8.358, 5.044]), (1, !₂[1.018, 4.919, 9.488]),
   (1, !₂[-0.159, 8.022, 9.797]), (1, !₂[-2.023, 5.692, 8.343]), (1, !₂[2.717, 3.435, 5.366]),
   (1, !₂[2.43, 5.308, 2.616]), (1, !₂[-1.972, 2.742, 5.364]), (1, !₂[0.891, 1.182, 0.836]),
   (1, !₂[-2.559, -4.246, 0.307]), (1, !₂[1.519, -6.707, 1.227]), (1, !₂[2.32, -4.342, 3.435]),
   (1, !₂[-2.377, -7.686, 3.636]), (1, !₂[-1.67, -5.259, 5.807]), (1, !₂[0.421, -10.973, 8.944]),
   (1, !₂[-2.344, -9.4, 8.188]), (1, !₂[2.492, -2.261, -0.937]), (1, !₂[3.107, -1.938, -5.44]),
   (1, !₂[3.545, 2.679, -5.792]), (1, !₂[0.63, 3.128, -4.145]), (1, !₂[4.91, 2.861, -1.911]),
   (1, !₂[-2.0326, -1.0277, -7.5069]), (1, !₂[0.395, -1.292, -13.524]), (1, !₂[-0.303, 1.915, -13.008]),
   (1, !₂[-3.955, 0.637, -10.686]), (1, !₂[-3.279, -2.375, -11.13]), (1, !₂[-3.945, 5.221, -1.288])]

noncomputable def nuclei : List (ℝ × Space) :=
  [(6, !₂[3.553, 8.463, 6.383]), (6, !₂[1.039, 7.086, 6.015]), (6, !₂[-0.102, 6.377, 8.568]),
   (6, !₂[1.477, 4.747, 4.363]), (6, !₂[-0.933, 3.29, 3.66]), (7, !₂[-0.267, 0.993, 2.347]),
   (6, !₂[-1.569, -1.162, 2.711]), (8, !₂[-3.158, -1.412, 4.348]), (6, !₂[-0.807, -3.381, 0.997]),
   (6, !₂[0.737, -5.301, 2.519]), (6, !₂[-0.834, -6.643, 4.525]), (6, !₂[0.782, -8.48, 6.026]),
   … (13 more lines like those above)
   (1, !₂[-1.74, -0.964, -7.525]), (1, !₂[0.395, -1.292, -13.524]), (1, !₂[-0.303, 1.915, -13.008]),
   (1, !₂[-3.955, 0.637, -10.686]), (1, !₂[-3.279, -2.375, -11.13]), (1, !₂[-3.945, 5.221, -1.288])]

noncomputable def quantity : ℝ :=
  (molecule 216 108 moved).groundEnergy
    - (molecule 216 108 nuclei).groundEnergy

def Claim (bound : ℝ) : Prop :=
  bound ≤ quantity
```

## Numerical facts

These assertions were checked in ball arithmetic. The proof assumes them, as the proposition `Facts` about exact real numbers, with their definitions in the namespace `Numerics`. A body of `...` stands for an array in the certificate.

```python
# Left out here: 86 repetitive lines, which define qm_choices, qm_swap, qm_perms, qm_perm, qm_perm_sign, qm_oscillator, qm_gauss_derivative, qm_gauss_coefficient, qm_boys_down, qm_hermite_coulomb, qm_expansion, qm_product and more.

def ovl(al: Real, a: Real, be: Real, b: Real, n: Nat) -> Real:
    return sum(qm_oscillator(al, n, i) * qm_oscillator(al, n, j) * qm_triple(al / 2, a, i, al / 2, a, j, be, b, 0) for i in range(n + 1) for j in range(n + 1))
def pcost(al: Real, a: Real, be: Real, b: Real, n: Nat) -> Real:
    return sum(al * (real(n) - i - j - k) * (ovl(al, 0, be, 0, i) * ovl(al, 0, be, 0, j) * ovl(al, a, be, b, k)) for i in range(n) for j in range(n - i) for k in range(n - i - j))
def cut(r: Real) -> Real:
    return max(0, 1 - r ** 2 / 0.81)

def ZZ(a: Nat) -> Real:
    return real(6) if a == 0 else real(6) if a == 1 else real(6) if a == 2 else real(6) if a == 3 else real(6) if a == 4 else real(7) if a == 5 else real(6) if a == 6 else real(8) if a == 7 else real(6) if a == 8 else real(6) if a == 9 else real(6) if a == 10 else real(6) if a == 11 else real(7) if a == 12 else real(8) if a == 13 else real(7) if a == 14 else real(6) if a == 15 else real(8) if a == 16 else real(6) if a == 17 else real(6) if a == 18 else real(8) if a == 19 else real(7) if a == 20 else real(6) if a == 21 else real(8) if a == 22 else real(6) if a == 23 else real(7) if a == 24 else real(6) if a == 25 else real(8) if a == 26 else real(8) if a == 27 else real(1) if a == 28 else real(1) if a == 29 else real(1) if a == 30 else real(1) if a == 31 else real(1) if a == 32 else real(1) if a == 33 else real(1) if a == 34 else real(1) if a == 35 else real(1) if a == 36 else real(1) if a == 37 else real(1) if a == 38 else real(1) if a == 39 else real(1) if a == 40 else real(1) if a == 41 else real(1) if a == 42 else real(1) if a == 43 else real(1) if a == 44 else real(1) if a == 45 else real(1) if a == 46 else real(1) if a == 47 else real(1) if a == 48 else real(1) if a == 49 else real(1) if a == 50 else real(1) if a == 51 else real(1) if a == 52 else real(1) if a == 53 else real(1) if a == 54 else real(1) if a == 55 else real(1) if a == 56 else 0
def XX(m: Nat, a: Nat, j: Nat) -> Real:
    return (real(3.553) if j == 0 else real(8.463) if j == 1 else real(6.383)) if a == 0 else (real(1.039) if j == 0 else real(7.086) if j == 1 else real(6.015)) if a == 1 else (real(-0.102) if j == 0 else real(6.377) if j == 1 else real(8.568)) if a == 2 else (real(1.477) if j == 0 else real(4.747) if j == 1 else real(4.363)) if a == 3 else (real(-0.933) if j == 0 else real(3.29) if j == 1 else real(3.66)) if a == 4 else (real(-0.267) if j == 0 else real(0.993) if j == 1 else real(2.347)) if a == 5 else (real(-1.569) if j == 0 else real(-1.162) if j == 1 else real(2.711)) if a == 6 else (real … (4346 more characters)
def pC(k: Nat, i: Nat) -> Real: ...
def pBe(k: Nat, i: Nat) -> Real: ...
def pB(k: Nat, i: Nat) -> Real: ...
def pE(k: Nat, i: Nat) -> Real: ...
def pH(k: Nat, i: Nat) -> Real: ...
def pZe(k: Nat, i: Nat) -> Real: ...
def pAl(k: Nat, i: Nat) -> Real: ...
def pA(k: Nat, i: Nat) -> Real: ...
def qQ(k: Nat, i: Nat) -> Real: ...
def qV(k: Nat, i: Nat) -> Real: ...
def qC(k: Nat, i: Nat) -> Real: ...
def par(k: Nat, i: Nat) -> Real: ...
def vv(k: Nat, i: Nat) -> Real: ...
def zb(k: Nat, i: Nat) -> Real: ...
def sb(k: Nat, i: Nat) -> Real: ...
def pN(k: Nat, i: Nat) -> Nat: ...
def nP(k: Nat) -> Nat: ...
def nQ(k: Nat) -> Nat: ...
def mirror(k: Nat, m: Nat, a: Nat, j: Nat) -> Real:
    return 2 * (sum(vv(k, i) * XX(m, a, i) for i in range(3)) / sum(vv(k, i) ** 2 for i in range(3))) * vv(k, j) - XX(m, a, j)
@table(2, 2, 57, 3)
def YY(k: Nat, m: Nat, a: Nat, j: Nat) -> Real:
    return mirror(k, m, a, j) - mirror(k, k, 51, j)
@table(57)
def Zr(a: Nat) -> Real:
    return 0 if a == 51 else ZZ(a)
def len3(x: Real, y: Real, z: Real) -> Real:
    return sqrt(x * x + y * y + z * z)
def v1(l: Real, u: Real) -> Real:
    return max(1 / max(l, 0.9), min(u, 0.9) / 0.81 * (4 - 3 * l ** 2 / 0.81))
def vball(k: Nat, w: Real, x: Real, y: Real, z: Real, h: Real) -> Real:
    def term(a: Nat) -> Real:
        d = len3(x - YY(k, k, a, 0), y - YY(k, k, a, 1), z - YY(k, k, a, 2))
        l = max(0, d - h)
        return w * (Zr(a) * v1(l, d + h)) + Zr(a) ** 2 * cut(l) ** 4 / 2
    return sum(term(a) for a in range(57))
def vmax(n: Nat, k: Nat, w: Real, z: Real, s: Real, h: Real, t: Real) -> Real:
    return 0 if n == 0 else max(vmax(n - 1, k, w, z, s, h, t), vball(k, w, s * cos((2 * real(n) - 1) * t - pi), s * sin((2 * real(n) - 1) * t - pi), z, h + abs(s) * t))
def vring(n: Nat, k: Nat, w: Real, z: Real, s: Real, h: Real) -> Real:
    return vmax(n + 1, k, w, z, s, h, pi / (real(n) + 1))
def soft(v: Real, r: Real) -> Real:
    m = 1 / sqrt(v)
    return 2 * m / sqrt(pi) * boys(0, m ** 2 * r ** 2)
def wid(k: Nat, d: Real) -> Real:
    return par(k, 0) + par(k, 1) * min(d ** 2, par(k, 2))
def dax(z: Real, s: Real, c: Real) -> Real:
    return sqrt(s * s + (z - c) * (z - c))
@table(2, 40)
def pK(k: Nat, i: Nat) -> Real:
    return (1 - pE(k, i) - pH(k, i)) * (pAl(k, i) * (real(pN(k, i)) + 3 / 2)) - pH(k, i) * pZe(k, i) ** 2 / 2
@table(2, 40)
def pO(k: Nat, i: Nat) -> Real:
    return (1 - pE(k, i) - pH(k, i)) * pAl(k, i) ** 2 / 2
def reg(k: Nat, i: Nat, da: Real, db: Real, V: Real, U: Real) -> Real:
    return pK(k, i) - pO(k, i) * da ** 2 - pBe(k, i) ** 2 / 2 * db ** 2 - V - (1 / pE(k, i) - 1) * U
@table(2)
def off(k: Nat) -> Real:
    return len3(YY(k, 1 - k, 51, 0), YY(k, 1 - k, 51, 1), YY(k, 1 - k, 51, 2) - par(k, 5))
def leaf(k: Nat, z: Real, s: Real, h: Real, V: Real, U: Real) -> Real:
    r = dax(z, s, 0)
    rl = max(0, r - h)
    ru = r + h
    dw = dax(z, s, par(k, 3))
    wu = wid(k, dw + h)
    W = V + 2 * (1 / sqrt(2 * pi * wid(k, max(0, dw - h))))
    @table(nP(k))
    def db(i: Nat) -> Real:
        return dax(z, s, pB(k, i))
    @table(nP(k))
    def gl(i: Nat) -> Real:
        return pC(k, i) * exp(-pBe(k, i) * (db(i) + h) ** 2)
    def term(i: Nat) -> Real:
        u = reg(k, i, dax(z, s, pA(k, i)) + h, db(i) + h, W, U)
        t = min(rl * u, ru * u) + (pH(k, i) * pZe(k, i) - 1)
        return min(gl(i) * t, pC(k, i) * exp(-pBe(k, i) * max(0, db(i) - h) ** 2) * t)
    def pot(i: Nat) -> Real:
        d = dax(z, s, qC(k, i)) + h
        return qQ(k, i) * (erf(1 / sqrt(wu + qV(k, i)) * d) / d)
    return sum(term(i) for i in range(nP(k))) + rl * (2 * sqrt(sum(gl(i) for i in range(nP(k)))) * sum(pot(i) for i in range(nQ(k))) + par(k, 4) + 1 / (dax(z, s, par(k, 5)) + h + off(k)))
def bad(n: Nat, k: Nat, z: Real, s: Real, a: Real, b: Real, V: Real, U: Real) -> Nat:
    h = sqrt(a * a + b * b)
    t = h / min(1 + z * z + s * s, 1 + 3 * (abs(z) + s) + 20 * max(0, abs(z) + s - 22))
    W = min(V, vring(47 if 0.0120001 < t else 127, k, 1, z, s, h)) if 0.0040001 < t else V
    T = min(U, vring(47, k, 0, z, s, h)) if 0.0040001 < t and 0.000001 < U else U
    return 1 if n == 0 else 0 if 1 < leaf(k, z, s, h, W, T) else (bad(n - 1, k, z - a / 2, s, a / 2, b, W, T) + bad(n - 1, k, z + a / 2, s, a / 2, b, W, T)) if b < a else (bad(n - 1, k, z, s - b / 2, a, b / 2, W, T) + bad(n - 1, k, z, s + b / 2, a, b / 2, W, T))
def farK(k: Nat, i: Nat) -> Real:
    return abs(pK(k, i)) + 4 * pO(k, i) + pBe(k, i) ** 2 / 2 + (5001 + 2 * (1 / sqrt(2 * pi * par(k, 0)))) + (1 / pE(k, i) - 1) * 5000
def rep(k: Nat, m: Nat) -> Real:
    return sum(ZZ(a) * ZZ(b) / sqrt(sum((YY(k, m, a, j) - YY(k, m, b, j)) ** 2 for j in range(3))) for a in range(57) for b in range(a))
def selfE(k: Nat) -> Real:
    return sum(qQ(k, a) * soft(qV(k, a) + qV(k, b), abs(qC(k, a) - qC(k, b))) * qQ(k, b) for a in range(nQ(k)) for b in range(nQ(k)))
def pP(k: Nat, i: Nat) -> Real:
    return 2 * (1 - pE(k, i) - pH(k, i)) * pcost(pAl(k, i), pA(k, i), pBe(k, i), pB(k, i), pN(k, i))
def total(k: Nat) -> Real:
    return sum(pC(k, i) * pP(k, i) for i in range(nP(k))) + (selfE(k) + 216 * par(k, 4) + rep(k, 1 - k) - rep(k, k))
assert all(0 < pC(k, i) and 0 < pBe(k, i) and 0 < pE(k, i) and 0 <= pH(k, i) and 0 <= 1 - pE(k, i) - pH(k, i) and 0 < pAl(k, i) and 0 <= pZe(k, i) and abs(pA(k, i)) <= 10000 and abs(pB(k, i)) <= 10000 for k in range(2) for i in range(nP(k)))
assert all(0 <= qQ(k, i) and 0 < qV(k, i) for k in range(2) for i in range(nQ(k)))
assert all(0 < par(k, 0) and 0 <= par(k, 1) and 0 <= par(k, 2) and 0 <= par(k, 4) for k in range(2))
assert all(1.8 <= len3(YY(k, k, a, 0) - YY(k, k, b, 0), YY(k, k, a, 1) - YY(k, k, b, 1), YY(k, k, a, 2) - YY(k, k, b, 2)) for k in range(2) for a in range(57) for b in range(a))
assert all(sum(pC(k, i) * (2 / (pBe(k, i) * 10000000) ** 2) * farK(k, i) for i in range(nP(k))) + 1 / 20000000 <= par(k, 4) for k in range(2))
assert all(zb(k, 0) <= -20000000 and 20000000 <= zb(k, 100) and sb(k, 0) <= 0 and 20000000 <= sb(k, 50) for k in range(2))
assert all(bad(70, k, (zb(k, i) + zb(k, i + 1)) / 2, (sb(k, j) + sb(k, j + 1)) / 2, (zb(k, i + 1) - zb(k, i)) / 2, (sb(k, j + 1) - sb(k, j)) / 2, 5000, 5000) == 0 for i in range(100) for j in range(50) for k in range(2))

assert total(0) <= 14.42871 and total(1) < 14.28940
```

The certificate's arrays, by value or by size: pC: 2 × 40; pBe: 2 × 40; pB: 2 × 40; pE: 2 × 40; pH: 2 × 40; pZe: 2 × 40; pAl: 2 × 40; pA: 2 × 40; pN: 2 × 40; qQ: 2 × 9; qV: 2 × 9; qC: 2 × 9; par: 2 × 6; vv: 2 × 3; zb: 2 × 101; sb: 2 × 51; nP = [16, 16]; nQ = [9, 9].

## Proof

Comments that start with `-->` or `/->` are Lean's own output: what is new in the first goal and its hypotheses before the next tactic, apart from very long entries. In them, … is a subterm that hasn't changed since that goal or hypothesis was last shown.

```lean
-- Left out here: 1166 repetitive declarations (Config, unit, unitOf, …, add_spins).
section
noncomputable section
namespace QM
open Finset Equiv
variable {N n up : ℕ} {L : List (ℝ × Space)} {E : ℝ}
def PEx (up : ℕ) (i : Fin N) (f : Config N → ℝ) : Prop :=
  ∀ a b : Fin N, a ≠ i → b ≠ i → a ≠ b → (a.val < up ↔ b.val < up) → ∀ x, f (x ∘ swap a b) = -f x
lemma PEx.perm {i : Fin N} {f} (h : PEx up i f) (σ : Perm (Fin N)) (hi : σ i = i)
    (hs : ∀ a, (σ a).val < up ↔ a.val < up) (x : Config N) : f (x ∘ σ) = σ.sign * f x := by
  induction hn : σ.support.card using Nat.strong_induction_on generalizing σ x with
  | _ m ih =>
  --> m : ℕ
  --> ih : ∀ m_1 < m, ∀ (σ : Perm (Fin N)), σ i = i → (∀ (a : Fin N), ↑(σ a) < up ↔ ↑a < up) → ∀ (x : Config N), #σ.support = m_1 → f (x ∘ ⇑σ) = ↑↑(Perm.sign σ) * f x
  --> hn : #σ.support = m
  by_cases h1 : σ = 1
  --> h1 : σ = 1
  · simp [h1]
  --> h1 : ¬σ = 1
  obtain ⟨a, ha⟩ : ∃ a, σ a ≠ a := by
    by_contra! hc; /-> hc : ∀ (a : Fin N), σ a = a  ⊢ False -/ exact h1 (Equiv.ext hc)
  have ai : a ≠ i := by grind
  have bi : σ a ≠ i := fun e => ai (σ.injective (e.trans hi.symm))
  have := ih _ (hn ▸ Perm.card_support_swap_mul ha) (swap a (σ a) * σ)
    (by simp [hi, swap_apply_def, ai.symm, bi.symm])
    (by intro b; have := hs a; have := hs b; simp only [Perm.mul_apply, swap_apply_def]; /-> b : Fin N;  this✝ : ↑(σ a) < up ↔ ↑a < up;  this : ↑(σ b) < up ↔ ↑b < up  ⊢ ↑(if σ b = a then σ a else if σ b = σ a then a else σ b) < up ↔ ↑b < up -/ split_ifs <;> omega)
    (x ∘ swap a (σ a)) rfl
  --> this : f ((x ∘ ⇑(swap a (σ a))) ∘ ⇑(swap a (σ a) * σ)) = ↑↑(Perm.sign (swap a (σ a) * σ)) * f (x ∘ ⇑(swap a (σ a)))
  rw [h _ _ ai bi ha.symm (hs a).symm] at this
  --> this : f ((x ∘ ⇑(swap a (σ a))) ∘ ⇑(swap a (σ a) * σ)) = ↑↑(Perm.sign (swap a (σ a) * σ)) * -f x
  simpa [Function.comp_def, ha.symm] using this

lemma far_energy (hE : AtLeast (molecule N up L) E) {i : Fin N} {f} (h : PEx up i f) (hf : Test f) (R : ℝ)
    (hs : ∀ x, f x ≠ 0 → ∀ j, j ≠ i → ‖x j‖ ≤ R ∧ R + 1 ≤ ‖x i‖) :
    E * ∫ x, f x ^ 2 ≤ (molecule N up L).energy f := by
  have ht (σ : Perm (Fin N)) : Test fun x : Config N => f (x ∘ σ) :=
    hf.comp (.perm σ) (by simp only [Function.comp_def]; /-> σ : Perm (Fin N)  ⊢ ContDiff ℝ ↑⊤ fun x x_1 => x (σ x_1) -/ fun_prop)
  have H := hE (antisym up f) (by
    --> ⊢ Test (antisym up f)
    unfold antisym; exact Test.sum _ fun p _ => (ht _).const_mul _) (pauli_antisym up f)
  --> H : E * ∫ (x : Fin N → Space), antisym up f x ^ 2 ≤ (molecule N up L).energy (antisym up f)
  simp only [← form_self, sq] at H ⊢
  --> H : E * ∫ (x : Fin N → Space), antisym up f x * antisym up f x ≤ form (molecule N up L) (antisym up f) (antisym up f)
  --> ⊢ E * ∫ (x : Config N), f x * f x ≤ form (molecule N up L) f f
  rw [integral_antisym hf.memLp hf.memLp, form_antisym (Weight.molecule _ _) (fun _ _ => rfl)
    (fun _ _ => molecule_potential_comp _ _ _) hf.trial hf.trial] at H
  --> H : E * (↑(Numerics.qm_perms N up) * ∑ p ∈ range (Numerics.qm_perms N up), Numerics.qm_perm_sign N up p * ∫ (x : Config N), f x * f (x ∘ ⇑(Equiv.symm (spinPerm N up p)))) ≤ ↑(Numerics.qm_perms N up) * ∑ p ∈ range (Numerics.qm_perms N up), Numerics.qm_perm_sign N up p * form (molecule N up L) f fun x => f (x ∘ ⇑(Equiv.symm (spinPerm N up p)))
  obtain ⟨p0, hp0, e0⟩ := Antisymmetry.perm_surjective (up := up) (le_refl N) (σ := 1) (by simp [Antisymmetry.Keeps])
  --> p0 : ℕ;  hp0 : p0 < Numerics.qm_perms N up;  e0 : Antisymmetry.perm N up N p0 = 1
  rw [mul_left_comm, mul_le_mul_iff_right₀ (by exact_mod_cast (Nat.zero_le _).trans_lt hp0), mul_sum] at H
  --> H : ∑ i ∈ range (Numerics.qm_perms N up), E * (Numerics.qm_perm_sign N up i * ∫ (x : Config N), f x * f (x ∘ ⇑(Equiv.symm (spinPerm N up i)))) ≤ …
  by_contra! hc
  --> hc : form (molecule N up L) f f < E * ∫ (x : Config N), f x * f x  ⊢ False
  have key (p) (hp : spinPerm N up p i = i) :
      Numerics.qm_perm_sign N up p * form (molecule N up L) f (fun x => f (x ∘ (spinPerm N up p).symm)) <
      E * (Numerics.qm_perm_sign N up p * ∫ x, f x * f (x ∘ (spinPerm N up p).symm)) := by
    have sp := Antisymmetry.perm_spec up (le_refl N) p
    --> sp : Antisymmetry.Keeps up N (Antisymmetry.perm N up N p) ∧ (∀ (i : Fin N), ↑((Antisymmetry.perm N up N p) i) = Numerics.qm_perm N up p ↑i) ∧ Numerics.qm_perm_sign N up p = ↑↑(Perm.sign (Antisymmetry.perm N up N p)) ∧ ∀ (ψ : (Fin N → Space) → ℝ), Pauli up ψ → ∀ (x : Fin N → Space), ψ (x ∘ ⇑(Antisymmetry.perm N up N p)) = Numerics.qm_perm_sign N up p * ψ x
    have e (x : Config N) : f (x ∘ (spinPerm N up p).symm) = Numerics.qm_perm_sign N up p * f x := by
      rw [h.perm _ (by rw [symm_apply_eq, hp]) (fun a => by simpa [spinPerm] using (sp.1 ((spinPerm N up p).symm a)).1.symm), sp.2.2.1]
      --> ⊢ ↑↑(Perm.sign (Equiv.symm (spinPerm N up p))) * f x = ↑↑(Perm.sign (Antisymmetry.perm N up N p)) * f x
      simp [spinPerm]
    simp only [e, mul_left_comm (f _), integral_const_mul]
    --> ⊢ (Numerics.qm_perm_sign N up p * form (molecule N up L) f fun x => Numerics.qm_perm_sign N up p * f x) < E * (Numerics.qm_perm_sign N up p * (Numerics.qm_perm_sign N up p * ∫ (a : Config N), f a * f a))
    rwa [form_comm, form_const_mul, Antisymmetry.sign_mul_sign, Antisymmetry.sign_mul_sign]
  refine H.not_gt (sum_lt_sum (fun p _ => ?_) ⟨p0, mem_range.2 hp0, key _ (by simp [spinPerm, e0])⟩)
  --> p : ℕ;  x✝ : p ∈ range (Numerics.qm_perms N up)
  --> ⊢ (Numerics.qm_perm_sign N up p * form (molecule N up L) f fun x => f (x ∘ ⇑(Equiv.symm (spinPerm N up p)))) ≤ E * (Numerics.qm_perm_sign N up p * ∫ (x : Config N), f x * f (x ∘ ⇑(Equiv.symm (spinPerm N up p))))
  by_cases hp : spinPerm N up p i = i
  --> hp : (spinPerm N up p) i = i
  · exact (key p hp).le
  --> hp : ¬(spinPerm N up p) i = i
  generalize spinPerm N up p = σ at *
  --> σ : Perm (Fin N);  hp : ¬σ i = i
  --> ⊢ (Numerics.qm_perm_sign N up p * form (molecule N up L) f fun x => f (x ∘ ⇑(Equiv.symm σ))) ≤ E * (Numerics.qm_perm_sign N up p * ∫ (x : Config N), f x * f (x ∘ ⇑(Equiv.symm σ)))
  have hq : σ.symm i ≠ i := by rw [Ne, symm_apply_eq]; /-> ⊢ ¬i = σ i -/ exact Ne.symm hp
  have d (x : Config N) : f =ᶠ[nhds x] (fun _ => 0) ∨ (fun x : Config N => f (x ∘ σ.symm)) =ᶠ[nhds x] fun _ => 0 := by
    have c : Continuous fun x : Config N => ‖x i‖ := by fun_prop
    by_cases hx : ‖x i‖ < R + 1
    --> hx : ‖x i‖ < R + 1
    · left; filter_upwards [(c.tendsto x).eventually_lt_const hx] with y hy
      --> y : Config N;  hy : ‖y i‖ < R + 1  ⊢ f y = 0
      by_contra z; /-> z : ¬f y = 0  ⊢ False -/ linarith [(hs y z _ hp).2]
    --> hx : ¬‖x i‖ < R + 1
    · right; filter_upwards [(c.tendsto x).eventually_const_lt (u := R) (by linarith)] with y hy
      --> y : Config N;  hy : R < ‖y i‖  ⊢ f (y ∘ ⇑(Equiv.symm σ)) = 0
      by_contra z; have := (hs _ z _ hp).1; simp at this; /-> z : ¬f (y ∘ ⇑(Equiv.symm σ)) = 0;  this : ‖y i‖ ≤ R  ⊢ False -/ linarith
  --> d : ∀ (x : Config N), (f =ᶠ[nhds x] fun x => 0) ∨ (fun x => f (x ∘ ⇑(Equiv.symm σ))) =ᶠ[nhds x] fun x => 0
  have z1 (x : Config N) : f x * f (x ∘ σ.symm) = 0 := by
    rcases d x with d | d <;> have := d.eq_of_nhds <;> simp [this]
  have z2 (v x : Config N) : pd v f x * pd v (fun x : Config N => f (x ∘ σ.symm)) x = 0 := by
    rcases d x with d | d <;> simp [pd, d.fderiv_eq]
  simp [form, z1, z2]

lemma far_packet (R : ℝ) (hR : 0 ≤ R) {δ : ℝ} (hδ : 0 < δ) : ∃ χ : Space → ℝ, Test χ ∧ 0 < ∫ x, χ x ^ 2 ∧
    ∫ x, gradSq χ x ≤ δ * ∫ x, χ x ^ 2 ∧ ∀ x, χ x ≠ 0 → R ≤ ‖x‖ := by
  let b : ContDiffBump (0 : Space) := ⟨1, 2, by norm_num, by norm_num⟩
  have hb : Test b := ⟨b.contDiff, b.hasCompactSupport⟩
  have h2 : Test fun x => b x ^ 2 := by simpa [sq] using hb.mul_smooth hb.smooth
  have pos : 0 < ∫ x, b x ^ 2 := h2.continuous.integral_pos_of_hasCompactSupport_nonneg_nonzero (x := 0) h2.compact
    (fun _ => sq_nonneg _) (by rw [b.one_of_mem_closedBall (by simp [b])]; /-> ⊢ 1 ^ 2 ≠ 0 -/ simp)
  obtain ⟨t, ht, h⟩ : ∃ t > (0:ℝ), t ^ 2 * ∫ x, gradSq b x < δ * ∫ x, b x ^ 2 :=
    Filter.Eventually.exists_gt (ContinuousAt.eventually_lt (by fun_prop) (by fun_prop) (by simpa using mul_pos hδ pos))
  obtain ⟨a, ha⟩ := exists_norm_eq Space (c := t * R + 2) (by positivity)
  --> a : Space;  ha : ‖a‖ = t * R + 2
  have S := similarity₁ (.refl ℝ Space) a ht
  --> S : ∀ (f : Space → ℝ), ∫ (y : Space), f (t • (LinearIsometryEquiv.refl ℝ Space) y + a) = (∫ (y : Space), f y) / t ^ 3 ∧ (Test f → Test fun y => f (t • (LinearIsometryEquiv.refl ℝ Space) y + a)) ∧ ∀ (y : Space), gradSq (fun y => f (t • (LinearIsometryEquiv.refl ℝ Space) y + a)) y = t ^ 2 * gradSq f (t • (LinearIsometryEquiv.refl ℝ Space) y + a)
  refine ⟨_, (S b).2.1 hb, ?_, ?_, fun x hx => ?_⟩
  --> ⊢ 0 < ∫ (x : Space), ↑b (t • (LinearIsometryEquiv.refl ℝ Space) x + a) ^ 2
  · rw [(S fun x => b x ^ 2).1]; /-> ⊢ 0 < (∫ (y : Space), ↑b y ^ 2) / t ^ 3 -/ positivity
  --> ⊢ ∫ (x : Space), gradSq (fun y => ↑b (t • (LinearIsometryEquiv.refl ℝ Space) y + a)) x ≤ δ * ∫ (x : Space), ↑b (t • (LinearIsometryEquiv.refl ℝ Space) x + a) ^ 2
  · simp only [(S b).2.2, integral_const_mul]
    --> ⊢ t ^ 2 * ∫ (a_1 : Space), gradSq (↑b) (t • (LinearIsometryEquiv.refl ℝ Space) a_1 + a) ≤ …
    rw [(S fun x => b x ^ 2).1, (S (gradSq b)).1, ← mul_div_assoc, ← mul_div_assoc]
    --> ⊢ (t ^ 2 * ∫ (y : Space), gradSq (↑b) y) / t ^ 3 ≤ (δ * ∫ (y : Space), ↑b y ^ 2) / t ^ 3
    exact div_le_div_of_nonneg_right h.le (by positivity)
  --> x : Space;  hx : ↑b (t • (LinearIsometryEquiv.refl ℝ Space) x + a) ≠ 0
  · have : t • x + a ∈ Function.support b := hx
    rw [b.support_eq, mem_ball_zero_iff] at this
    --> this : ‖t • x + a‖ < b.rOut
    change _ < (2:ℝ) at this
    --> this : ‖t • x + a‖ < 2
    have h := norm_sub_le (t • x + a) (t • x)
    --> h : ‖t • x + a - t • x‖ ≤ ‖t • x + a‖ + ‖t • x‖
    simp [norm_smul, abs_of_pos ht] at h
    --> h : ‖a‖ ≤ ‖t • x + a‖ + t * ‖x‖
    nlinarith

def Vn (L : List (ℝ × Space)) (y : Space) : ℝ := (L.map fun n => n.1 / ‖y - n.2‖).sum
def Ui (L : List (ℝ × Space)) (i : Fin N) (x : Config N) : ℝ := ∑ j, 1 / ‖x i - x j‖ - Vn L (x i)
lemma sum_tri (F : Fin N → Fin N → ℝ) (h : ∀ i, F i i = 0) : ∑ i, ∑ j, F i j = ∑ i, ∑ j ∈ Iio i, (F i j + F j i) := by
  simp only [sum_add_distrib, ← filter_gt_eq_Iio, sum_filter]
  rw [sum_comm (f := fun i j => if j < i then F j i else 0)]
  simp only [← sum_add_distrib]
  refine sum_congr rfl fun i _ => sum_congr rfl fun j _ => ?_
  rcases lt_trichotomy i j with c | rfl | c
  · simp [c, c.not_gt]
  · simp [h]
  · simp [c, c.not_gt]
lemma pot_eq (x : Config N) : (molecule N up L).potential x =
    (∑ i, ∑ j, 1 / ‖x i - x j‖) / 2 - ∑ i, Vn L (x i) + nuclearRepulsion L := by
  rw [sum_tri _ (by simp)]
  simp only [molecule, coulomb, Vn, sum_sub_distrib, sum_add_distrib, norm_sub_rev (x _) (x _)]
  ring
lemma pot_split (i : Fin (n+1)) (x : Config (n+1)) : (molecule (n+1) up L).potential x =
    (molecule n 0 L).potential (fun j => x (i.succAbove j)) + Ui L i x := by
  simp only [pot_eq, Ui, Fin.sum_univ_succAbove _ i, sum_add_distrib, norm_sub_rev (x (i.succAbove _)) (x i), sub_self, norm_zero]
  ring
@[fun_prop] lemma weight_Vn : Weight (Vn L) := by
  unfold Vn
  induction L with
  | nil => simp; fun_prop
  | cons a l ih => simp only [List.map_cons, List.sum_cons]; exact Weight.add (by fun_prop) ih
@[fun_prop] lemma weight_Ui (i : Fin N) : Weight (Ui L i) := by unfold Ui; fun_prop
lemma energy_split (i : Fin (n+1)) {f} (hf : Test f) : (molecule (n+1) up L).energy f =
    (∑ j, (∫ x, gradSqOf (i.succAbove j) f x) / 2 + ∫ x, (molecule n 0 L).potential (fun j => x (i.succAbove j)) * f x ^ 2)
    + ((∫ x, gradSqOf i f x) / 2 + ∫ x, Ui L i x * f x ^ 2) := by
  have e (x) := eq_sub_of_add_eq (pot_split (up := up) (L := L) i x).symm
  --> e : ∀ (x : Config (n + 1)), ((molecule n 0 L).potential fun j => x (i.succAbove j)) = (molecule (n + 1) up L).potential x - Ui L i x
  have hw := Weight.molecule (N := n+1) up L
  --> hw : Weight (molecule (n + 1) up L).potential
  simp only [e, sub_mul]
  --> ⊢ (molecule (n + 1) up L).energy f = (… + ∫ (x : Fin (n + 1) → Space), (molecule (n + 1) up L).potential x * f x ^ 2 - Ui L i x * f x ^ 2) + …
  rw [energy_eq hw hf.trial, Fin.sum_univ_succAbove _ i, integral_sub (by fun_prop) (by fun_prop)]
  simp only [show ∀ i, (molecule (n+1) up L).mass i = 1 from fun _ => rfl, mul_one]; /-> ⊢ … + ∑ x, (∫ (x_1 : Config (n + 1)), gradSqOf (i.succAbove x) f x_1) / 2 + ∫ (x : Fin (n + 1) → Space), (molecule (n + 1) up L).potential x * f x ^ 2 = ∑ x, (∫ (x_1 : Config (n + 1)), gradSqOf (i.succAbove x) f x_1) / 2 + ((∫ (a : Fin (n + 1) → Space), (molecule (n + 1) up L).potential a * f a ^ 2) - ∫ (a : Fin (n + 1) → Space), Ui L i a * f a ^ 2) + ((∫ (x : Config (n + 1)), gradSqOf i f x) / 2 + …) -/ ring
lemma int_prod (i : Fin (n+1)) (a : Space → ℝ) (b : Config n → ℝ) :
    ∫ x : Config (n+1), a (x i) * b (fun j => x (i.succAbove j)) = (∫ x, a x) * ∫ x, b x :=
  ((volume_preserving_piFinSuccAbove (fun _ => Space) i).integral_comp' fun p => a p.1 * b p.2).trans (integral_prod_mul a b)

lemma hvz (hL : ∀ y, 0 ≤ Vn L y) (hE : AtLeast (molecule (n+1) up L) E) (i : Fin (n+1)) {u : Config n → ℝ} (hu : Test u)
    (hP : PEx up i fun x => u fun j => x (i.succAbove j)) :
    E * ∫ x, u x ^ 2 ≤ ∑ j, (∫ x, gradSqOf j u x) / 2 + ∫ x, (molecule n 0 L).potential x * u x ^ 2 := by
  obtain ⟨R, R0, hR⟩ := hu.compact.isCompact.isBounded.exists_pos_norm_le
  --> R : ℝ;  R0 : R > 0;  hR : ∀ x ∈ tsupport u, ‖x‖ ≤ R
  refine le_of_forall_pos_le_add fun ε hε => ?_
  --> ε : ℝ;  hε : 0 < ε  ⊢ E * ∫ (x : Config n), u x ^ 2 ≤ (… + …) + ε
  obtain ⟨δ, hδ, hd⟩ := exists_pos_mul_lt hε ((n + 3/2) * ∫ x, u x ^ 2)
  --> δ : ℝ;  hδ : 0 < δ;  hd : ((↑n + 3 / 2) * ∫ (x : Config n), u x ^ 2) * δ < ε
  have di := one_div_pos.2 hδ
  --> di : 0 < 1 / δ
  obtain ⟨χ, hχ, pos, kin, far⟩ := far_packet (R + 1 + 1/δ) (by positivity) hδ
  --> χ : Space → ℝ;  hχ : Test χ;  pos : 0 < ∫ (x : Space), χ x ^ 2
  --> kin : ∫ (x : Space), gradSq χ x ≤ δ * ∫ (x : Space), χ x ^ 2
  --> far : ∀ (x : Space), χ x ≠ 0 → R + 1 + 1 / δ ≤ ‖x‖
  let f : Config (n+1) → ℝ := fun x => χ (x i) * u fun j => x (i.succAbove j)
  have s1 := hχ.smooth; have s2 := hu.smooth
  --> s1 : ContDiff ℝ (↑⊤) χ;  s2 : ContDiff ℝ (↑⊤) u
  have d1 := hχ.differentiable; have d2 := hu.differentiable
  --> d1 : Differentiable ℝ χ;  d2 : Differentiable ℝ u
  have hf : Test f := ⟨by fun_prop, by
    --> ⊢ HasCompactSupport f
    refine .intro ((hχ.compact.isCompact.prod hu.compact.isCompact).image (f := fun p => (i.insertNth p.1 p.2 : Config (n+1))) (by fun_prop)) fun x hx => ?_
    --> x : Config (n + 1);  hx : x ∉ (fun p => i.insertNth p.1 p.2) '' tsupport χ ×ˢ tsupport u  ⊢ f x = 0
    by_contra z
    --> z : ¬f x = 0  ⊢ False
    exact hx ⟨(x i, i.removeNth x), ⟨subset_tsupport _ (left_ne_zero_of_mul z), subset_tsupport _ (right_ne_zero_of_mul z)⟩, by simp⟩⟩
  have sp (x) (z : f x ≠ 0) (j) (hj : j ≠ i) : ‖x j‖ ≤ R ∧ R + 1 + 1/δ ≤ ‖x i‖ := by
    obtain ⟨j, rfl⟩ := Fin.exists_succAbove_eq hj
    --> j : Fin n;  hj : i.succAbove j ≠ i  ⊢ ‖x (i.succAbove j)‖ ≤ R ∧ R + 1 + 1 / δ ≤ ‖x i‖
    exact ⟨(norm_le_pi_norm (fun j => x (i.succAbove j)) j).trans (hR _ (subset_tsupport _ (right_ne_zero_of_mul z))), far _ (left_ne_zero_of_mul z)⟩
  have H := far_energy hE (i := i) (f := f) (fun a b ha hb ab s x => by
    --> a b : Fin (n + 1);  ha : a ≠ i;  hb : b ≠ i;  ab : a ≠ b;  s : ↑a < up ↔ ↑b < up
    --> x : Fin (n + 1) → Space  ⊢ f (x ∘ ⇑(swap a b)) = -f x
    have := hP a b ha hb ab s x
    --> this : (fun x => u fun j => x (i.succAbove j)) (x ∘ ⇑(swap a b)) = -(fun x => u fun j => x (i.succAbove j)) x
    simp only [f] at this ⊢
    --> this : (u fun j => (x ∘ ⇑(swap a b)) (i.succAbove j)) = -u fun j => x (i.succAbove j)
    --> ⊢ (χ ((x ∘ ⇑(swap a b)) i) * u fun j => (x ∘ ⇑(swap a b)) (i.succAbove j)) = -(χ (x i) * u fun j => x (i.succAbove j))
    rw [this]; simp [swap_apply_of_ne_of_ne ha.symm hb.symm]) hf R
    (fun x z j hj => ⟨(sp x z j hj).1, by linarith [(sp x z j hj).2]⟩)
  --> H : E * ∫ (x : Config (n + 1)), f x ^ 2 ≤ (molecule (n + 1) up L).energy f
  have pu (v x : Config (n+1)) : pd v (fun x => u fun j => x (i.succAbove j)) x =
      pd (fun j => v (i.succAbove j)) u fun j => x (i.succAbove j) := by
    let P : Config (n+1) →L[ℝ] Config n := .pi fun j => .proj (i.succAbove j)
    exact congr($(((d2 _).hasFDerivAt.comp x P.hasFDerivAt).fderiv) v)
  have pf (j k x) := pd_mul (v := unitOf j k) (x := x) (f := fun x : Config (n+1) => χ (x i)) (g := fun x => u fun j => x (i.succAbove j)) (by fun_prop) (by fun_prop)
  --> pf : ∀ (j : Fin (n + 1)) (k : Fin 3) (x : Config (n + 1)), pd (unitOf j k) (fun y => χ (y i) * u fun j => y (i.succAbove j)) x = (pd (unitOf j k) (fun x => χ (x i)) x * u fun j => x (i.succAbove j)) + χ (x i) * pd (unitOf j k) (fun x => u fun j => x (i.succAbove j)) x
  simp only [pu, pd_particle _ _ _ (d1 _)] at pf
  --> pf : ∀ (j : Fin (n + 1)) (k : Fin 3) (x : Config (n + 1)), … = ((if i = j then pd (unit k) χ (x i) else 0) * u fun j => x (i.succAbove j)) + χ (x i) * pd (fun j_1 => unitOf j k (i.succAbove j_1)) u fun j => x (i.succAbove j)
  have g1 (x) : gradSqOf i f x = gradSq χ (x i) * (u fun j => x (i.succAbove j)) ^ 2 := by
    have this (k) : (fun j => unitOf i k (i.succAbove j)) = 0 := by funext j; /-> j : Fin n  ⊢ unitOf i k (i.succAbove j) = 0 j -/ simp [unitOf]
    simp only [gradSqOf, f, pf, this, gradSq, sum_mul]; /-> ⊢ ∑ x_1, (((if True then pd (unit x_1) χ (x i) else 0) * u fun j => x (i.succAbove j)) + χ (x i) * pd 0 u fun j => x (i.succAbove j)) ^ 2 = ∑ i_1, pd (unit i_1) χ (x i) ^ 2 * (u fun j => x (i.succAbove j)) ^ 2 -/ simp [pd, mul_pow]
  have g2 (a x) : gradSqOf (i.succAbove a) f x = χ (x i) ^ 2 * gradSqOf a u fun j => x (i.succAbove j) := by
    have this (k) : (fun j => unitOf (i.succAbove a) k (i.succAbove j)) = unitOf a k := by funext j; /-> j : Fin n  ⊢ unitOf (i.succAbove a) k (i.succAbove j) = unitOf a k j -/ simp [unitOf, Pi.single_apply]
    simp only [gradSqOf, f, pf, this, mul_sum]; /-> ⊢ ∑ x_1, (((if i = i.succAbove a then pd (unit x_1) χ (x i) else 0) * u fun j => x (i.succAbove j)) + χ (x i) * pd (unitOf a x_1) u fun j => x (i.succAbove j)) ^ 2 = ∑ i_1, χ (x i) ^ 2 * (pd (unitOf a i_1) u fun j => x (i.succAbove j)) ^ 2 -/ simp [mul_pow]
  have U : ∫ x, Ui L i x * f x ^ 2 ≤ (n+1) * δ * ∫ x, f x ^ 2 := by
    rw [← integral_const_mul]; clear_value f
    --> ⊢ ∫ (x : Config (n + 1)), Ui L i x * f x ^ 2 ≤ ∫ (a : Config (n + 1)), (↑n + 1) * δ * f a ^ 2
    refine integral_mono (by fun_prop) (by fun_prop) fun x => ?_
    --> x : Config (n + 1)  ⊢ Ui L i x * f x ^ 2 ≤ (↑n + 1) * δ * f x ^ 2
    by_cases z : f x = 0
    --> z : f x = 0
    · simp [z]
    --> z : ¬f x = 0
    refine mul_le_mul_of_nonneg_right ((sub_le_self _ (hL _)).trans ((sum_le_sum (g := fun _ => δ) fun j _ => ?_).trans (by simp))) (sq_nonneg _)
    --> j : Fin (n + 1);  x✝ : j ∈ univ  ⊢ 1 / ‖x i - x j‖ ≤ δ
    by_cases hj : j = i
    --> hj : j = i
    · simp [hj, hδ.le]
    --> hj : ¬j = i
    have := sp x z j hj; have := norm_sub_norm_le (x i) (x j)
    --> this✝ : ‖x j‖ ≤ R ∧ R + 1 + 1 / δ ≤ ‖x i‖;  this : ‖x i‖ - ‖x j‖ ≤ ‖x i - x j‖
    rw [one_div_le (by linarith) hδ]; /-> ⊢ 1 / δ ≤ ‖x i - x j‖ -/ linarith
  rw [energy_split i hf] at H
  --> H : E * ∫ (x : Config (n + 1)), f x ^ 2 ≤ (∑ j, (∫ (x : Config (n + 1)), gradSqOf (i.succAbove j) f x) / 2 + ∫ (x : Fin (n + 1) → Space), ((molecule n 0 L).potential fun j => x (i.succAbove j)) * f x ^ 2) + ((∫ (x : Config (n + 1)), gradSqOf i f x) / 2 + ∫ (x : Config (n + 1)), Ui L i x * f x ^ 2)
  simp only [g1, g2] at H
  --> H : E * ∫ (x : Config (n + 1)), f x ^ 2 ≤ (∑ x, (∫ (x_1 : Config (n + 1)), χ (x_1 i) ^ 2 * gradSqOf x u fun j => x_1 (i.succAbove j)) / 2 + …) + ((∫ (x : Config (n + 1)), gradSq χ (x i) * (u fun j => x (i.succAbove j)) ^ 2) / 2 + …)
  simp only [f, mul_pow, mul_left_comm (Particles.potential _ _)] at H U
  --> H : E * ∫ (x : Config (n + 1)), χ (x i) ^ 2 * (u fun j => x (i.succAbove j)) ^ 2 ≤ (… + ∫ (x : Fin (n + 1) → Space), χ (x i) ^ 2 * (… * (u fun j => x (i.succAbove j)) ^ 2)) + (… + ∫ (x : Config (n + 1)), Ui L i x * (χ (x i) ^ 2 * (u fun j => x (i.succAbove j)) ^ 2))
  --> U : ∫ (x : Config (n + 1)), Ui L i x * (χ (x i) ^ 2 * (u fun j => x (i.succAbove j)) ^ 2) ≤ (↑n + 1) * δ * ∫ (x : Config (n + 1)), χ (x i) ^ 2 * (u fun j => x (i.succAbove j)) ^ 2
  simp only [int_prod i (χ · ^ 2) (u · ^ 2), int_prod i (gradSq χ) (u · ^ 2), fun a => int_prod i (χ · ^ 2) (gradSqOf a u),
    int_prod i (χ · ^ 2) fun x => (molecule n 0 L).potential x * u x ^ 2, mul_div_assoc, ← mul_sum] at H U
  --> H : E * ((∫ (x : Space), χ x ^ 2) * ∫ (x : Config n), u x ^ 2) ≤ ((∫ (x : Space), χ x ^ 2) * ∑ i, (∫ (x : Config n), gradSqOf i u x) / 2 + (∫ (x : Space), χ x ^ 2) * ∫ (x : Config n), (molecule n 0 L).potential x * u x ^ 2) + ((∫ (x : Space), gradSq χ x) * ((∫ (x : Config n), u x ^ 2) / 2) + …)
  --> U : … ≤ (↑n + 1) * δ * ((∫ (x : Space), χ x ^ 2) * ∫ (x : Config n), u x ^ 2)
  have u0 : 0 ≤ ∫ x, u x ^ 2 := by positivity
  refine le_of_mul_le_mul_left ?_ pos
  --> ⊢ (∫ (x : Space), χ x ^ 2) * (E * ∫ (x : Config n), u x ^ 2) ≤ (∫ (x : Space), χ x ^ 2) * (… + ε)
  linarith [mul_le_mul_of_nonneg_right kin u0, mul_lt_mul_of_pos_left hd pos]

lemma removal (hL : ∀ y, 0 ≤ Vn L y) (hE : AtLeast (molecule N up L) E) (i : Fin N) {f} (hf : Test f) (hP : PEx up i f) :
    (∫ x, gradSqOf i f x) / 2 + ∫ x, Ui L i x * f x ^ 2 ≤ (molecule N up L).energy f - E * ∫ x, f x ^ 2 := by
  obtain _ | n := N
  --> hE : AtLeast (molecule 0 up L) E;  i : Fin 0;  f : Config 0 → ℝ
  --> ⊢ (∫ (x : Config 0), gradSqOf i f x) / 2 + ∫ (x : Config 0), Ui L i x * f x ^ 2 ≤ (molecule 0 up L).energy f - E * ∫ (x : Config 0), f x ^ 2
  · exact i.elim0
  --> n : ℕ;  hE : AtLeast (molecule (n + 1) up L) E;  i : Fin (n + 1);  f : Config (n + 1) → ℝ
  --> ⊢ (∫ (x : Config (n + 1)), gradSqOf i f x) / 2 + ∫ (x : Config (n + 1)), Ui L i x * f x ^ 2 ≤ (molecule (n + 1) up L).energy f - E * ∫ (x : Config (n + 1)), f x ^ 2
  have he := i.succAbove_right_injective
  --> he : Function.Injective i.succAbove
  let s := Slice.several _ he
  have H := ((s.lifts_sq hf.rapid).const_mul E).le ((Slice.Lifts.sum univ fun j _ =>
    (lifts_gradSqOf hf he j (w := fun _ => 1) (by fun_prop)).div_const 2).add (s.lifts_mean hf.rapid (Weight.molecule 0 L))) fun x => by
      --> x : Config (n + 1)
      --> ⊢ E * ∫ (y : Config n), (fun y => f (s.put x y)) y ^ 2 ≤ ∑ a, (∫ (y : Config n), 1 * gradSqOf a (fun y => f (s.put x y)) y) / 2 + ∫ (y : Config n), (molecule n 0 L).potential y * (fun y => f (s.put x y)) y ^ 2
      simp only [one_mul]
      --> ⊢ E * ∫ (y : Config n), f (s.put x y) ^ 2 ≤ ∑ x_1, (∫ (y : Config n), gradSqOf x_1 (fun y => f (s.put x y)) y) / 2 + ∫ (y : Config n), (molecule n 0 L).potential y * f (s.put x y) ^ 2
      refine hvz hL hE i (s.test hf x) fun a b ha hb ab sp y => ?_
      --> a b : Fin (n + 1);  ha : a ≠ i;  hb : b ≠ i;  ab : a ≠ b;  sp : ↑a < up ↔ ↑b < up
      --> y : Fin (n + 1) → Space
      --> ⊢ (fun x_1 => f (s.put x fun j => x_1 (i.succAbove j))) (y ∘ ⇑(swap a b)) = -(fun x_1 => f (s.put x fun j => x_1 (i.succAbove j))) y
      have e (y : Config (n+1)) : s.put x (fun j => y (i.succAbove j)) = Function.update y i (x i) := by
        funext j
        --> j : Fin (n + 1)  ⊢ s.put x (fun j => y (i.succAbove j)) j = Function.update y i (x i) j
        rcases Fin.eq_self_or_eq_succAbove i j with rfl | ⟨j, rfl⟩ <;>
          simp [s, Slice.put, Slice.several, Slice.one, Pi.single_apply]
      simp only [e]
      --> ⊢ f (Function.update (y ∘ ⇑(swap a b)) i (x i)) = -f (Function.update y i (x i))
      rw [← hP a b ha hb ab sp]; congr 1; funext j
      --> j : Fin (n + 1)
      --> ⊢ Function.update (y ∘ ⇑(swap a b)) i (x i) j = (Function.update y i (x i) ∘ ⇑(swap a b)) j
      simp only [Function.comp, Function.update_apply, swap_apply_def]; /-> ⊢ (if j = i then x i else y (if j = a then b else if j = b then a else j)) = if (if j = a then b else if j = b then a else j) = i then x i else y (if j = a then b else if j = b then a else j) -/ grind
  --> H : E * ∫ (x : Config (n + 1)), f x ^ 2 ≤ ∑ a, (∫ (x : Config (n + 1)), 1 * gradSqOf (i.succAbove a) f x) / 2 + ∫ (x : Config (n + 1)), (molecule n 0 L).potential (s.get x) * f x ^ 2
  simp only [one_mul, show ∀ x, s.get x = fun j => x (i.succAbove j) from fun _ => rfl] at H
  --> H : E * ∫ (x : Config (n + 1)), f x ^ 2 ≤ ∑ x, (∫ (x_1 : Config (n + 1)), gradSqOf (i.succAbove x) f x_1) / 2 + ∫ (x : Config (n + 1)), ((molecule n 0 L).potential fun j => x (i.succAbove j)) * f x ^ 2
  rw [energy_split i hf]; /-> ⊢ … ≤ (∑ j, (∫ (x : Config (n + 1)), gradSqOf (i.succAbove j) f x) / 2 + ∫ (x : Fin (n + 1) → Space), ((molecule n 0 L).potential fun j => x (i.succAbove j)) * f x ^ 2) + ((∫ (x : Config (n + 1)), gradSqOf i f x) / 2 + ∫ (x : Config (n + 1)), Ui L i x * f x ^ 2) - E * ∫ (x : Config (n + 1)), f x ^ 2 -/ linarith

lemma localM (hL : ∀ y, 0 ≤ Vn L y) (hE : AtLeast (molecule N up L) E) {ψ : Config N → ℝ} (hψ : Test ψ) (hP : Pauli up ψ)
    {f : Space → ℝ} (hf : ContDiff ℝ (⊤ : ℕ∞) f) (hw : Weight (gradSq f)) (f1 : ∀ y, f y ^ 2 ≤ 1) {M η : ℝ} (hM : 0 < M) (hη : 0 < η)
    (f2 : ∀ y, gradSq f y ≤ η * M) :
    ∑ i, ((∫ x, gradSqOf i (fun x => f (x i) * ψ x) x) / 2 + ∫ x, Ui L i x * (f (x i) * ψ x) ^ 2) ≤
    (M + N) * ((molecule N up L).energy ψ - E * ∫ x, ψ x ^ 2) + ∫ x, (∑ i, (gradSq f (x i) + η) / 2) * ψ x ^ 2 := by
  have lo (x : Config N) : M ≤ M + N - ∑ i, f (x i) ^ 2 := by
    have := sum_le_sum (s := univ) fun i _ => f1 (x i)
    --> this : ∑ i, f (x i) ^ 2 ≤ ∑ i, 1
    simp at this; /-> this : ∑ i, f (x i) ^ 2 ≤ ↑N -/ linarith
  obtain ⟨h, hs, h2, sy⟩ : ∃ h : Config N → ℝ, ContDiff ℝ (⊤ : ℕ∞) h ∧ (∀ x, h x ^ 2 = M + N - ∑ i, f (x i) ^ 2) ∧ ∀ (σ : Perm (Fin N)) x, h (x ∘ σ) = h x :=
    ⟨fun x => √(M + N - ∑ i, f (x i) ^ 2), ContDiff.sqrt (by fun_prop) fun x => (hM.trans_le (lo x)).ne',
      fun x => Real.sq_sqrt (hM.le.trans (lo x)), fun σ x => by simp only [Function.comp, Equiv.sum_comp σ fun i => f (x i) ^ 2]⟩
  have df := hf.differentiable (by simp); have dh := hs.differentiable (by simp); have dψ := hψ.differentiable
  --> df : Differentiable ℝ f;  dh : Differentiable ℝ h;  dψ : Differentiable ℝ ψ
  have T (i) : Test fun x => f (x i) * ψ x := hψ.smooth_mul (by fun_prop)
  have Th := hψ.smooth_mul hs
  --> Th : Test fun x => h x * ψ x
  have A := hE _ Th fun a b ab s x => by simp only [sy, hP a b ab s, mul_neg]
  --> A : E * ∫ (x : Fin N → Space), (h x * ψ x) ^ 2 ≤ (molecule N up L).energy fun x => h x * ψ x
  refine (sum_le_sum fun i _ => removal hL hE i (T i) fun a b ha hb ab s x => by
    --> i : Fin N;  x✝ : i ∈ univ;  a b : Fin N;  ha : a ≠ i;  hb : b ≠ i;  ab : a ≠ b;  s : ↑a < up ↔ ↑b < up
    --> x : Fin N → Space  ⊢ f ((x ∘ ⇑(swap a b)) i) * ψ (x ∘ ⇑(swap a b)) = -(f (x i) * ψ x)
    simp [hP a b ab s, swap_apply_of_ne_of_ne ha.symm hb.symm]).trans ?_
  --> ⊢ ∑ i, (((molecule N up L).energy fun x => f (x i) * ψ x) - E * ∫ (x : Config N), (f (x i) * ψ x) ^ 2) ≤ …
  have hV := Weight.molecule (N := N) up L
  --> hV : Weight (molecule N up L).potential
  let D (u : Config N → ℝ) (x) := ∑ j, gradSqOf j u x / 2 + ((molecule N up L).potential x - E) * u x ^ 2
  have DI {u} (hu : Test u) : Integrable (D u) := by simp only [D]; /-> ⊢ Integrable (fun x => ∑ j, gradSqOf j u x / 2 + ((molecule N up L).potential x - E) * u x ^ 2) volume -/ fun_prop
  have DE {u} (hu : Test u) : (molecule N up L).energy u - E * ∫ x, u x ^ 2 = ∫ x, D u x := by
    rw [Particles.energy, ← integral_const_mul, ← integral_sub (by fun_prop) (by fun_prop)]
    --> ⊢ ∫ (a : Fin N → Space), kinetic (molecule N up L).mass u a + (molecule N up L).potential a * u a ^ 2 - E * u a ^ 2 = ∫ (x : Config N), D u x
    congr 1; funext x; simp only [D, kinetic_eq, molecule, mul_one]; /-> x : Fin N → Space  ⊢ ∑ x_1, gradSqOf x_1 u x / 2 + (coulomb L x + nuclearRepulsion L) * u x ^ 2 - E * u x ^ 2 = ∑ j, gradSqOf j u x / 2 + (coulomb L x + nuclearRepulsion L - E) * u x ^ 2 -/ ring
  have G (j x) : ∑ i, gradSqOf j (fun x => f (x i) * ψ x) x + gradSqOf j (fun x => h x * ψ x) x ≤
      (M + N) * gradSqOf j ψ x + (gradSq f (x j) + η) * ψ x ^ 2 := by
    have ph (k) : h x * pd (unitOf j k) h x = -(f (x j) * pd (unit k) f (x j)) := by
      have := congrArg (pd (unitOf j k) · x) (funext h2)
      --> this : pd (unitOf j k) (fun x => h x ^ 2) x = pd (unitOf j k) (fun x => M + ↑N - ∑ i, f (x i) ^ 2) x
      simp (disch := fun_prop) only [sq, pd_mul, pd_sub, pd_const, pd_sum, pd_particle _ _ _ (df _)] at this
      --> this : pd (unitOf j k) h x * h x + h x * pd (unitOf j k) h x = 0 - ∑ x_1, ((if x_1 = j then pd (unit k) f (x x_1) else 0) * f (x x_1) + f (x x_1) * if x_1 = j then pd (unit k) f (x x_1) else 0)
      simp [sum_add_distrib] at this; /-> this : … = -(f (x j) * pd (unit k) f (x j)) + -(pd (unit k) f (x j) * f (x j)) -/ linarith
    have e (k) : ∑ i, pd (unitOf j k) (fun x => f (x i) * ψ x) x ^ 2 + pd (unitOf j k) (fun x => h x * ψ x) x ^ 2 =
        (M + N) * pd (unitOf j k) ψ x ^ 2 + (pd (unit k) f (x j) ^ 2 + pd (unitOf j k) h x ^ 2) * ψ x ^ 2 := by
      simp (disch := fun_prop) only [pd_mul, pd_particle _ _ _ (df _)]
      --> ⊢ ∑ x_1, ((if x_1 = j then pd (unit k) f (x x_1) else 0) * ψ x + f (x x_1) * pd (unitOf j k) ψ x) ^ 2 + (pd (unitOf j k) h x * ψ x + h x * pd (unitOf j k) ψ x) ^ 2 = …
      simp [add_sq, sum_add_distrib, mul_pow, ← sum_mul]
      --> ⊢ pd (unit k) f (x j) ^ 2 * ψ x ^ 2 + 2 * (pd (unit k) f (x j) * ψ x) * (f (x j) * pd (unitOf j k) ψ x) + (∑ i, f (x i) ^ 2) * pd (unitOf j k) ψ x ^ 2 + (pd (unitOf j k) h x ^ 2 * ψ x ^ 2 + 2 * (pd (unitOf j k) h x * ψ x) * (h x * pd (unitOf j k) ψ x) + h x ^ 2 * pd (unitOf j k) ψ x ^ 2) = …
      linear_combination pd (unitOf j k) ψ x ^ 2 * h2 x + 2 * ψ x * pd (unitOf j k) ψ x * ph k
    have b : h x ^ 2 * gradSqOf j h x = f (x j) ^ 2 * gradSq f (x j) := by
      simp only [gradSqOf, gradSq, mul_sum, ← mul_pow, ph, neg_sq]
    have b2 : gradSqOf j h x ≤ η := by
      have p : 0 ≤ gradSqOf j h x := by unfold gradSqOf; /-> ⊢ 0 ≤ ∑ k, pd (unitOf j k) h x ^ 2 -/ positivity
      have q : 0 ≤ gradSq f (x j) := by unfold gradSq; /-> ⊢ 0 ≤ ∑ k, pd (unit k) f (x j) ^ 2 -/ positivity
      rw [h2] at b
      --> b : (M + ↑N - ∑ i, f (x i) ^ 2) * gradSqOf j h x = f (x j) ^ 2 * gradSq f (x j)
      refine le_of_mul_le_mul_left ?_ hM
      --> ⊢ M * gradSqOf j h x ≤ M * η
      linarith [mul_le_mul_of_nonneg_right (lo x) p, mul_le_mul_of_nonneg_right (f1 (x j)) q, f2 (x j)]
    grw [← b2]
    --> ⊢ … ≤ (M + ↑N) * gradSqOf j ψ x + (gradSq f (x j) + gradSqOf j h x) * ψ x ^ 2
    simp only [gradSqOf, gradSq, Fin.sum_univ_three, sum_add_distrib]
    linarith [e 0, e 1, e 2]
  have I1 := integrable_finsetSum univ fun i _ => DI (T i)
  --> I1 : Integrable (fun a => ∑ i, D (fun x => f (x i) * ψ x) a) volume
  have I2 : Integrable fun x => (∑ i, (gradSq f (x i) + η) / 2) * ψ x ^ 2 := by
    generalize gradSq f = g at hw; /-> g : Space → ℝ;  hw : Weight g  ⊢ Integrable (fun x => (∑ i, (g (x i) + η) / 2) * ψ x ^ 2) volume -/ fun_prop
  have B : ∫ x, (∑ i, D (fun x => f (x i) * ψ x) x + D (fun x => h x * ψ x) x) ≤
      ∫ x, ((M + N) * D ψ x + (∑ i, (gradSq f (x i) + η) / 2) * ψ x ^ 2) := by
    refine integral_mono (I1.add (DI Th)) (((DI hψ).const_mul _).add I2) fun x => ?_
    --> x : Config N
    --> ⊢ ∑ i, D (fun x => f (x i) * ψ x) x + D (fun x => h x * ψ x) x ≤ (M + ↑N) * D ψ x + (∑ i, (gradSq f (x i) + η) / 2) * ψ x ^ 2
    have := sum_le_sum (s := univ) fun j _ => G j x
    --> this : ∑ i, (∑ i_1, gradSqOf i (fun x => f (x i_1) * ψ x) x + gradSqOf i (fun x => h x * ψ x) x) ≤ ∑ i, ((M + ↑N) * gradSqOf i ψ x + (gradSq f (x i) + η) * ψ x ^ 2)
    rw [sum_add_distrib, sum_comm] at this
    --> this : ∑ y, ∑ x_1, gradSqOf x_1 (fun x => f (x y) * ψ x) x + ∑ x_1, gradSqOf x_1 (fun x => h x * ψ x) x ≤ …
    simp only [D, sum_add_distrib, mul_pow, ← sum_div, ← mul_sum, ← sum_mul, h2] at this ⊢
    --> this : … ≤ (M + ↑N) * ∑ i, gradSqOf i ψ x + (∑ x_1, gradSq f (x x_1) + ∑ x, η) * ψ x ^ 2
    --> ⊢ (∑ i, ∑ i_1, gradSqOf i_1 (fun x => f (x i) * ψ x) x) / 2 + ((molecule N up L).potential x - E) * ((∑ i, f (x i) ^ 2) * ψ x ^ 2) + ((∑ i, gradSqOf i (fun x => h x * ψ x) x) / 2 + ((molecule N up L).potential x - E) * ((M + ↑N - ∑ i, f (x i) ^ 2) * ψ x ^ 2)) ≤ (M + ↑N) * ((∑ i, gradSqOf i ψ x) / 2 + ((molecule N up L).potential x - E) * ψ x ^ 2) + (∑ x_1, gradSq f (x x_1) + ∑ x, η) / 2 * ψ x ^ 2
    linarith
  rw [integral_add I1 (DI Th), integral_add ((DI hψ).const_mul _) I2, integral_const_mul,
    integral_finsetSum _ fun i _ => DI (T i), ← DE Th, ← DE hψ] at B
  --> B : (∑ i, ∫ (a : Config N), D (fun x => f (x i) * ψ x) a) + (((molecule N up L).energy fun x => h x * ψ x) - E * ∫ (x : Fin N → Space), (h x * ψ x) ^ 2) ≤ (M + ↑N) * ((molecule N up L).energy ψ - E * ∫ (x : Fin N → Space), ψ x ^ 2) + ∫ (a : Config N), (∑ i, (gradSq f (a i) + η) / 2) * ψ a ^ 2
  simp only [← DE (T _)] at B
  --> B : ∑ x, (((molecule N up L).energy fun x_1 => f (x_1 x) * ψ x_1) - E * ∫ (x_1 : Fin N → Space), (f (x_1 x) * ψ x_1) ^ 2) + … ≤ …
  linarith
end QM
end
end

-- Module B
section
noncomputable section
namespace QM
open Finset Numerics
variable {N up : ℕ}
def ax (c : ℝ) : Space := !₂[0, 0, c]
@[simp] lemma ax0 : ax 0 = 0 := by ext i; fin_cases i <;> rfl
def gs (β b : ℝ) (x : Space) : ℝ := Real.exp (-(β/2) * ‖x - ax b‖ ^ 2)
lemma gs_sq (β b x) : gs β b x ^ 2 = Real.exp (-β * ‖x - ax b‖ ^ 2) := by
  rw [gs, sq, ← Real.exp_add]; congr 1; /-> ⊢ -(β / 2) * ‖x - ax b‖ ^ 2 + -(β / 2) * ‖x - ax b‖ ^ 2 = -β * ‖x - ax b‖ ^ 2 -/ ring
lemma gs_smooth (β b) : ContDiff ℝ (⊤ : ℕ∞) (gs β b) :=
  (contDiff_const.mul ((contDiff_id.sub contDiff_const).norm_sq ℝ)).exp
lemma gs_trial {β} (h : 0 < β) (b) : Trial (gs β b) := by unfold gs; /-> ⊢ Trial fun x => Real.exp (-(β / 2) * ‖x - ax b‖ ^ 2) -/ fun_prop (disch := positivity)
lemma gs_grad (β b x) : gradSq (gs β b) x = β ^ 2 * ‖x - ax b‖ ^ 2 * gs β b x ^ 2 := by
  have d : DifferentiableAt ℝ (fun x => -(β/2) * ‖x - ax b‖ ^ 2) x := ((differentiableAt_id.sub_const _).norm_sq ℝ).const_mul _
  unfold gradSq gs
  --> ⊢ ∑ k, pd (unit k) (fun x => Real.exp (-(β / 2) * ‖x - ax b‖ ^ 2)) x ^ 2 = β ^ 2 * ‖x - ax b‖ ^ 2 * Real.exp (-(β / 2) * ‖x - ax b‖ ^ 2) ^ 2
  simp only [pd_exp d, pd_const_mul, pd_norm_sq]
  --> ⊢ ∑ x_1, (… * (-(β / 2) * (2 * (x.ofLp x_1 - (ax b).ofLp x_1)))) ^ 2 = …
  generalize Real.exp _ = e
  --> e : ℝ
  --> ⊢ ∑ x_1, (e * (-(β / 2) * (2 * (x.ofLp x_1 - (ax b).ofLp x_1)))) ^ 2 = β ^ 2 * ‖x - ax b‖ ^ 2 * e ^ 2
  simp [EuclideanSpace.norm_sq_eq, Fin.sum_univ_three]; /-> ⊢ (e * (β / 2 * (2 * (x.ofLp 0 - (ax b).ofLp 0)))) ^ 2 + (e * (β / 2 * (2 * (x.ofLp 1 - (ax b).ofLp 1)))) ^ 2 + (e * (β / 2 * (2 * (x.ofLp 2 - (ax b).ofLp 2)))) ^ 2 = β ^ 2 * ((x.ofLp 0 - (ax b).ofLp 0) ^ 2 + (x.ofLp 1 - (ax b).ofLp 1) ^ 2 + (x.ofLp 2 - (ax b).ofLp 2) ^ 2) * e ^ 2 -/ ring
lemma ovl_eq {α β : ℝ} (ha : 0 < α) (hb : 0 < β) (a b m) :
    ∫ x, (oscillatorState (fun _ => α) (ax a) m x * gs β b x) ^ 2 = ∏ k, ovl α (ax a k) β (ax b k) (m k) := by
  have e (x) : (oscillatorState (fun _ => α) (ax a) m x * gs β b x) ^ 2 =
      ∑ i ∈ Fintype.piFinset fun k => range (m k + 1), ∑ j ∈ Fintype.piFinset fun k => range (m k + 1),
      (∏ k, qm_oscillator α (m k) (i k)) * (∏ k, qm_oscillator α (m k) (j k)) * (gto β (ax b) 0 x * (gto (α/2) (ax a) i x * gto (α/2) (ax a) j x)) := by
    rw [mul_pow, gs_sq, sq, oscillatorState_eq, sum_mul_sum]
    --> ⊢ (∑ i ∈ …, ∑ j ∈ …, (∏ k, qm_oscillator α (m k) (i k)) * ((∏ k, (x.ofLp k - (ax a).ofLp k) ^ i k) * Real.exp (-(α / 2) * ‖x - ax a‖ ^ 2)) * ((∏ k, qm_oscillator α (m k) (j k)) * ((∏ k, (x.ofLp k - (ax a).ofLp k) ^ j k) * Real.exp (-(α / 2) * ‖x - ax a‖ ^ 2)))) * Real.exp (-β * ‖x - ax b‖ ^ 2) = ∑ i ∈ Fintype.piFinset fun k => range (m k + 1), ∑ j ∈ Fintype.piFinset fun k => range (m k + 1), …
    simp only [sum_mul, gto, Pi.zero_apply, pow_zero, prod_const_one]
    refine sum_congr rfl fun i _ => sum_congr rfl fun j _ => by ring
  --> e : ∀ (x : Space), (oscillatorState (fun x => α) (ax a) m x * gs β b x) ^ 2 = ∑ i ∈ Fintype.piFinset fun k => range (m k + 1), ∑ j ∈ Fintype.piFinset fun k => range (m k + 1), ((∏ k, qm_oscillator α (m k) (i k)) * ∏ k, qm_oscillator α (m k) (j k)) * (gto β (ax b) 0 x * (gto (α / 2) (ax a) i x * gto (α / 2) (ax a) j x))
  have I (i j) (c : ℝ) : Integrable fun x => c * (gto β (ax b) 0 x * (gto (α/2) (ax a) i x * gto (α/2) (ax a) j x)) := by fun_prop (disch := positivity)
  simp only [e, ovl, prod_univ_sum]
  rw [integral_finsetSum _ fun i _ => integrable_finsetSum _ fun j _ => I _ _ _]
  refine sum_congr rfl fun i _ => ?_
  --> i : Fin 3 → ℕ;  x✝ : i ∈ Fintype.piFinset fun k => range (m k + 1)  ⊢ (long)
  rw [integral_finsetSum _ fun j _ => I _ _ _]
  refine sum_congr rfl fun j _ => ?_
  --> j : Fin 3 → ℕ;  x✝ : j ∈ Fintype.piFinset fun k => range (m k + 1)
  --> ⊢ ∫ (a_1 : Space), ((∏ k, qm_oscillator α (m k) (i k)) * ∏ k, qm_oscillator α (m k) (j k)) * (gto β (ax b) 0 a_1 * (gto (α / 2) (ax a) i a_1 * gto (α / 2) (ax a) j a_1)) = ∏ i_1, qm_oscillator α (m i_1) (i i_1) * qm_oscillator α (m i_1) (j i_1) * qm_triple (α / 2) ((ax a).ofLp i_1) (i i_1) (α / 2) ((ax a).ofLp i_1) (j i_1) β ((ax b).ofLp i_1) 0
  rw [integral_const_mul, gto_triple (by positivity)]; /-> ⊢ … * ∏ k, qm_triple (α / 2) ((ax a).ofLp k) (i k) (α / 2) ((ax a).ofLp k) (j k) β ((ax b).ofLp k) (0 k) = … -/ simp [prod_mul_distrib]

def sing (r : ℝ) : ℝ := cut r ^ 2 / r - 2 / 0.81 * r * cut r
lemma cut_eq (r) : cut r = max 0 (1 - r ^ 2 / 0.81) := by simp [cut]
lemma cut0 {r} (h : 0.9 ≤ r) : cut r = 0 := by
  rw [cut_eq, max_eq_left]; norm_num at *; /-> h : 9 / 10 ≤ r  ⊢ 1 ≤ r ^ 2 / (81 / 100) -/ nlinarith
lemma cut1 {r} (h0 : 0 ≤ r) (h : r ≤ 0.9) : cut r = 1 - r ^ 2 / 0.81 := by
  rw [cut_eq, max_eq_right]; norm_num at *; /-> h : r ≤ 9 / 10  ⊢ r ^ 2 / (81 / 100) ≤ 1 -/ nlinarith
def tmol (Z : ℕ → ℝ) (R : ℕ → Space) (e : ℝ) (x : Space) : ℝ :=
  ∑ a ∈ range 57, (Z a * sing ‖x - R a‖ - Z a ^ 2 * cut ‖x - R a‖ ^ 4 / 2 / e)
@[fun_prop] lemma w_tmol (Z R e) : Weight (tmol Z R e) := by
  unfold tmol sing; simp only [cut_eq]; /-> ⊢ Weight fun x => ∑ x_1 ∈ range 57, (Z x_1 * (max 0 (1 - ‖x - R x_1‖ ^ 2 / 0.81) ^ 2 / ‖x - R x_1‖ - 2 / 0.81 * ‖x - R x_1‖ * max 0 (1 - ‖x - R x_1‖ ^ 2 / 0.81)) - Z x_1 ^ 2 * max 0 (1 - ‖x - R x_1‖ ^ 2 / 0.81) ^ 4 / 2 / e) -/ fun_prop
lemma mol_le (Z) {R : ℕ → Space} (hR : ∀ a < 57, ∀ b < a, 1.8 ≤ ‖R a - R b‖) {e} (he : 0 < e) {u} (hu : Test u) :
    ∫ x, tmol Z R e x * u x ^ 2 ≤ e / 2 * ∫ x, gradSq u x := by
  have W (a k) := WeakDeriv.radial (g := fun r => cut r ^ 2) (g' := fun r => -4 / 0.81 * r * cut r) (R a) (Set.countable_singleton 0.9)
    (by simp only [cut_eq]; fun_prop) (fun r r0 hr => by
      --> a : ℕ;  k : Fin 3;  r : ℝ;  r0 : r > 0;  hr : r ∉ {0.9}
      --> ⊢ HasDerivAt (fun r => cut r ^ 2) (-4 / 0.81 * r * cut r) r
      rcases lt_or_gt_of_ne (show r ≠ 0.9 from hr) with h | h
      --> h : r < 0.9
      · refine (((((hasDerivAt_pow 2 r).div_const 0.81).const_sub 1).fun_pow 2).congr_deriv ?_).congr_of_eventuallyEq ?_
        --> ⊢ ↑2 * (1 - r ^ 2 / 0.81) ^ (2 - 1) * -(↑2 * r ^ (2 - 1) / 0.81) = -4 / 0.81 * r * cut r
        · rw [cut1 r0.le h.le]; norm_num; /-> ⊢ 2 * (1 - r ^ 2 / (81 / 100)) * (2 * r / (81 / 100)) = 400 / 81 * r * (1 - r ^ 2 / (81 / 100)) -/ ring
        --> ⊢ (fun r => cut r ^ 2) =ᶠ[nhds r] fun i => (1 - i ^ 2 / 0.81) ^ 2
        · filter_upwards [Ioo_mem_nhds r0 h] with s hs; /-> s : ℝ;  hs : s ∈ Set.Ioo 0 0.9  ⊢ cut s ^ 2 = (1 - s ^ 2 / 0.81) ^ 2 -/ rw [cut1 hs.1.le hs.2.le]
      --> h : 0.9 < r
      · rw [cut0 h.le, mul_zero]
        --> ⊢ HasDerivAt (fun r => cut r ^ 2) 0 r
        refine (hasDerivAt_const r (0:ℝ)).congr_of_eventuallyEq ?_
        --> ⊢ (fun r => cut r ^ 2) =ᶠ[nhds r] fun x => 0
        filter_upwards [lt_mem_nhds h] with s hs; /-> s : ℝ;  hs : 0.9 < s  ⊢ cut s ^ 2 = 0 -/ simp [cut0 hs.le])
    (by simp only [cut_eq]; fun_prop) (by simp only [cut_eq]; fun_prop) k
  --> W : ∀ (a : ℕ) (k : Fin 3), WeakDeriv (unit k) (fun x => cut ‖x - R a‖ ^ 2 / ‖x - R a‖ * (x - R a).ofLp k) fun x => cut ‖x - R a‖ ^ 2 / ‖x - R a‖ + (-4 / 0.81 * ‖x - R a‖ * cut ‖x - R a‖ - cut ‖x - R a‖ ^ 2 / ‖x - R a‖) * ((x - R a).ofLp k / ‖x - R a‖) ^ 2
  rw [← integral_const_mul]; simp only [gradSq, mul_sum]
  --> ⊢ ∫ (x : Space), tmol Z R e x * u x ^ 2 ≤ ∫ (a : Space), ∑ i, e / 2 * pd (unit i) u a ^ 2
  refine barta hu (fun k => WeakDeriv.sum (range 57) fun a _ => (W a k).const_mul (Z a / 2)) (w := fun _ _ => e/2) (fun _ => by fun_prop) (w_tmol _ _ _) ?_
  filter_upwards [ae_all_iff.2 fun a => volume.ae_ne (R a)] with x hx
  --> x : Space;  hx : ∀ (i : ℕ), x ≠ R i
  --> ⊢ (∀ (k : Fin 3), 0 ≤ e / 2 ∧ (e / 2 = 0 → ∑ a ∈ range 57, Z a / 2 * (cut ‖x - R a‖ ^ 2 / ‖x - R a‖ * (x - R a).ofLp k) = 0)) ∧ tmol Z R e x ≤ ∑ k, (∑ a ∈ range 57, Z a / 2 * (cut ‖x - R a‖ ^ 2 / ‖x - R a‖ + (-4 / 0.81 * ‖x - R a‖ * cut ‖x - R a‖ - cut ‖x - R a‖ ^ 2 / ‖x - R a‖) * ((x - R a).ofLp k / ‖x - R a‖) ^ 2) - (∑ a ∈ range 57, Z a / 2 * (cut ‖x - R a‖ ^ 2 / ‖x - R a‖ * (x - R a).ofLp k)) ^ 2 / (e / 2))
  refine ⟨fun k => ⟨by positivity, fun h => by linarith⟩, le_of_eq ?_⟩
  --> ⊢ tmol Z R e x = …
  have dj (a) (ha : a < 57) (b) (hb : b < a) : cut ‖x - R a‖ = 0 ∨ cut ‖x - R b‖ = 0 := by
    refine Or.imp cut0 cut0 ?_
    --> ⊢ 0.9 ≤ ‖x - R a‖ ∨ 0.9 ≤ ‖x - R b‖
    by_contra! h
    --> h : ‖x - R a‖ < 0.9 ∧ ‖x - R b‖ < 0.9  ⊢ False
    have := norm_sub_le_norm_sub_add_norm_sub (R a) x (R b)
    --> this : ‖R a - R b‖ ≤ ‖R a - x‖ + ‖x - R b‖
    linarith [hR a ha b hb, norm_sub_rev x (R a)]
  have S (F : ℕ → ℝ) (h : ∀ a, cut ‖x - R a‖ = 0 → F a = 0) : (∑ a ∈ range 57, F a) ^ 2 = ∑ a ∈ range 57, F a ^ 2 := by
    simp only [sq, sum_mul_sum]
    --> ⊢ ∑ i ∈ range 57, ∑ j ∈ range 57, F i * F j = ∑ x ∈ range 57, F x * F x
    refine sum_congr rfl fun a ha => sum_eq_single_of_mem a ha fun b hb ne => mul_eq_zero.2 (Or.imp (h a) (h b) ?_)
    --> a : ℕ;  ha : a ∈ range 57;  b : ℕ;  hb : b ∈ range 57;  ne : b ≠ a
    --> ⊢ cut ‖x - R a‖ = 0 ∨ cut ‖x - R b‖ = 0
    rcases lt_or_gt_of_ne ne with l | l
    --> l : b < a
    exacts [dj a (mem_range.1 ha) b l, (dj b (mem_range.1 hb) a l).symm]
  simp only [fun k => S (fun a => Z a / 2 * (cut ‖x - R a‖ ^ 2 / ‖x - R a‖ * (x - R a) k)) (fun a h => by simp [h]), sum_div, ← sum_sub_distrib]
  --> ⊢ tmol Z R e x = ∑ x_1, ∑ x_2 ∈ range 57, (Z x_2 / 2 * (cut ‖x - R x_2‖ ^ 2 / ‖x - R x_2‖ + (-4 / 0.81 * ‖x - R x_2‖ * cut ‖x - R x_2‖ - cut ‖x - R x_2‖ ^ 2 / ‖x - R x_2‖) * ((x - R x_2).ofLp x_1 / ‖x - R x_2‖) ^ 2) - (Z x_2 / 2 * (cut ‖x - R x_2‖ ^ 2 / ‖x - R x_2‖ * (x - R x_2).ofLp x_1)) ^ 2 / (e / 2))
  rw [sum_comm]
  --> ⊢ tmol Z R e x = ∑ y ∈ range 57, ∑ x_1, (Z y / 2 * (cut ‖x - R y‖ ^ 2 / ‖x - R y‖ + (-4 / 0.81 * ‖x - R y‖ * cut ‖x - R y‖ - cut ‖x - R y‖ ^ 2 / ‖x - R y‖) * ((x - R y).ofLp x_1 / ‖x - R y‖) ^ 2) - (Z y / 2 * (cut ‖x - R y‖ ^ 2 / ‖x - R y‖ * (x - R y).ofLp x_1)) ^ 2 / (e / 2))
  refine sum_congr rfl fun a _ => ?_
  --> a : ℕ;  x✝ : a ∈ range 57
  --> ⊢ Z a * sing ‖x - R a‖ - Z a ^ 2 * cut ‖x - R a‖ ^ 4 / 2 / e = ∑ x_1, (Z a / 2 * (cut ‖x - R a‖ ^ 2 / ‖x - R a‖ + (-4 / 0.81 * ‖x - R a‖ * cut ‖x - R a‖ - cut ‖x - R a‖ ^ 2 / ‖x - R a‖) * ((x - R a).ofLp x_1 / ‖x - R a‖) ^ 2) - (Z a / 2 * (cut ‖x - R a‖ ^ 2 / ‖x - R a‖ * (x - R a).ofLp x_1)) ^ 2 / (e / 2))
  have r0 := norm_sub_pos_iff.2 (hx a)
  --> r0 : 0 < ‖x - R a‖
  generalize x - R a = y at r0
  --> y : Space;  r0 : 0 < ‖y‖
  --> ⊢ Z a * sing ‖y‖ - Z a ^ 2 * cut ‖y‖ ^ 4 / 2 / e = ∑ x, (Z a / 2 * (cut ‖y‖ ^ 2 / ‖y‖ + (-4 / 0.81 * ‖y‖ * cut ‖y‖ - cut ‖y‖ ^ 2 / ‖y‖) * (y.ofLp x / ‖y‖) ^ 2) - (Z a / 2 * (cut ‖y‖ ^ 2 / ‖y‖ * y.ofLp x)) ^ 2 / (e / 2))
  have n : y 2 ^ 2 = ‖y‖ ^ 2 - y 0 ^ 2 - y 1 ^ 2 := by simp [EuclideanSpace.norm_sq_eq, Fin.sum_univ_three]; /-> ⊢ y.ofLp 2 ^ 2 = y.ofLp 0 ^ 2 + y.ofLp 1 ^ 2 + y.ofLp 2 ^ 2 - y.ofLp 0 ^ 2 - y.ofLp 1 ^ 2 -/ ring
  simp only [Fin.sum_univ_three, sing, mul_pow, div_pow, n]
  field_simp; ring

def tk (Z : ℕ → ℝ) (R : ℕ → Space) (e h ζ α a : ℝ) (n : ℕ) (x : Space) : ℝ :=
  tmol Z R e x + h * (ζ * (1 / ‖x - 0‖) - ζ ^ 2 / 2) + (1 - e - h) * (α * (n + 3/2) - α ^ 2 / 2 * ‖x - ax a‖ ^ 2)
@[fun_prop] lemma w_tk (Z R e h ζ α a n) : Weight (tk Z R e h ζ α a n) := by unfold tk; /-> ⊢ Weight fun x => tmol Z R e x + h * (ζ * (1 / ‖x - 0‖) - ζ ^ 2 / 2) + (1 - e - h) * (α * (↑n + 3 / 2) - α ^ 2 / 2 * ‖x - ax a‖ ^ 2) -/ fun_prop
lemma kin_le (Z) {R : ℕ → Space} (hR : ∀ a < 57, ∀ b < a, 1.8 ≤ ‖R a - R b‖) {e h α β : ℝ} (he : 0 < e) (hh : 0 ≤ h) (ho : 0 ≤ 1 - e - h)
    (ha : 0 < α) (hb : 0 < β) (ζ a b n) {ψ : Config N → ℝ} (hψ : Test ψ) (hP : Pauli up ψ) (h1 : ∫ x, ψ x ^ 2 = 1) :
    ∑ i, ∫ x, tk Z R e h ζ α a n (x i) * (gs β b (x i) * ψ x) ^ 2 ≤
      ∑ i, (∫ x, gradSqOf i (fun x => gs β b (x i) * ψ x) x) / 2 + 2 * (1 - e - h) * pcost α a β b n := by
  let χ := oscillatorState (fun _ => α) (ax a)
  have hχ (m) : Trial (χ m) := trial_oscillatorState (fun _ => ha) _ _
  let w (m : Fin 3 → ℕ) : ℝ := α * (n - m 0 - m 1 - m 2)
  have one {u} (hu : Test u) : ∫ x, tk Z R e h ζ α a n x * u x ^ 2 ≤ (∫ x, 1 * gradSq u x) / 2 +
      (1 - e - h) * ∑ m ∈ shellsBelow n, w m * ((∫ x, χ m x * u x) * ∫ x, χ m x * u x) := by
    have A := mol_le Z hR he hu
    --> A : ∫ (x : Space), tmol Z R e x * u x ^ 2 ≤ e / 2 * ∫ (x : Space), gradSq u x
    have B := mul_le_mul_of_nonneg_left (coulomb_le hu 0 ζ) hh
    --> B : h * (2 * ζ * ∫ (x : Space), 1 / ‖x - 0‖ * u x ^ 2) ≤ h * ((∫ (x : Space), gradSq u x) + ζ ^ 2 * ∫ (x : Space), u x ^ 2)
    have C := mul_le_mul_of_nonneg_left (oscillator_shells ha (ax a) n hu.trial) ho
    --> C : (1 - e - h) * ((α * (↑n + 3 / 2) * ∫ (x : Space), u x ^ 2) - ∑ m ∈ shellsBelow n, α * (↑n - ↑(m 0) - ↑(m 1) - ↑(m 2)) * (∫ (x : Space), oscillatorState (fun x => α) (ax a) m x * u x) ^ 2) ≤ (1 - e - h) * form₁ (fun x => α ^ 2 / 2 * ‖x - ax a‖ ^ 2) u u
    rw [form₁_self (by fun_prop) hu.trial] at C
    --> C : … ≤ (1 - e - h) * ((∫ (x : Space), gradSq u x) / 2 + ∫ (x : Space), α ^ 2 / 2 * ‖x - ax a‖ ^ 2 * u x ^ 2)
    have this (x) : tk Z R e h ζ α a n x * u x ^ 2 = tmol Z R e x * u x ^ 2 + h * ζ * (1 / ‖x - 0‖ * u x ^ 2) +
      ((1 - e - h) * (α * (n + 3/2)) - h * ζ ^ 2 / 2) * u x ^ 2 - (1 - e - h) * (α ^ 2 / 2 * ‖x - ax a‖ ^ 2 * u x ^ 2) := by unfold tk; /-> ⊢ (tmol Z R e x + h * (ζ * (1 / ‖x - 0‖) - ζ ^ 2 / 2) + (1 - e - h) * (α * (↑n + 3 / 2) - α ^ 2 / 2 * ‖x - ax a‖ ^ 2)) * u x ^ 2 = … -/ ring
    simp (disch := fun_prop) only [this, integral_add, integral_sub, integral_const_mul, one_mul, ← sq, w, χ]
    linarith
  have g := gs_trial hb b
  --> g : Trial (gs β b)
  have each (i) : ∫ x, tk Z R e h ζ α a n (x i) * (gs β b (x i) * ψ x) ^ 2 ≤ (∫ x, gradSqOf i (fun x => gs β b (x i) * ψ x) x) / 2 +
      (1 - e - h) * ∑ m ∈ shellsBelow n, w m * rdm₁ ψ i (fun x => χ m x * gs β b x) (fun x => χ m x * gs β b x) := by
    have T : Test fun x => gs β b (x i) * ψ x := hψ.smooth_mul ((gs_smooth β b).comp (by fun_prop))
    have H := ((Slice.one i).lifts_mean T.rapid (w_tk Z R e h ζ α a n)).le (((lifts_gradSq T i (w := fun _ => 1) (by fun_prop)).div_const 2).add
      ((Slice.Lifts.sum (shellsBelow n) fun m _ => ((Slice.one i).lifts_overlaps T.rapid (hχ m).weight (hχ m).weight).const_mul (w m)).const_mul (1 - e - h)))
      fun x => one ((Slice.one i).test T x)
    --> H : ∫ (x : Config N), tk Z R e h ζ α a n ((Slice.one i).get x) * (gs β b (x i) * ψ x) ^ 2 ≤ (∫ (x : Config N), 1 * gradSqOf i (fun x => gs β b (x i) * ψ x) x) / 2 + (1 - e - h) * ∑ a ∈ shellsBelow n, w a * (Slice.one i).rdm (fun x => gs β b (x i) * ψ x) (χ a) (χ a)
    have r (m) : (Slice.one i).rdm (fun x => gs β b (x i) * ψ x) (χ m) (χ m) = rdm₁ ψ i (fun x => χ m x * gs β b x) (fun x => χ m x * gs β b x) := by
      simp [rdm₁, mul_assoc]
    simp only [r, one_mul] at H; /-> H : … ≤ (∫ (x : Config N), …) / 2 + (1 - e - h) * ∑ x ∈ shellsBelow n, w x * rdm₁ ψ i (fun x_1 => χ x x_1 * gs β b x_1) fun x_1 => χ x x_1 * gs β b x_1 -/ exact H
  refine (sum_le_sum fun i _ => each i).trans ?_
  --> ⊢ ∑ i, (… + (1 - e - h) * ∑ m ∈ shellsBelow n, w m * rdm₁ ψ i (fun x => χ m x * gs β b x) fun x => χ m x * gs β b x) ≤ ∑ i, (∫ (x : Config N), gradSqOf i (fun x => gs β b (x i) * ψ x) x) / 2 + 2 * (1 - e - h) * pcost α a β b n
  rw [sum_add_distrib, add_le_add_iff_left, ← mul_sum, mul_comm 2, mul_assoc, sum_comm]
  --> ⊢ ((1 - e - h) * ∑ y ∈ shellsBelow n, ∑ x, w y * rdm₁ ψ x (fun x => χ y x * gs β b x) fun x => χ y x * gs β b x) ≤ (1 - e - h) * (2 * pcost α a β b n)
  refine mul_le_mul_of_nonneg_left ?_ ho
  --> ⊢ (∑ y ∈ shellsBelow n, …) ≤ 2 * pcost α a β b n
  have : pcost α a β b n = ∑ m ∈ shellsBelow n, w m * ∫ x, (χ m x * gs β b x) ^ 2 := by
    simp only [χ, ovl_eq ha hb]
    --> ⊢ pcost α a β b n = ∑ x ∈ shellsBelow n, w x * ∏ x_1, ovl α ((ax a).ofLp x_1) β ((ax b).ofLp x_1) (x x_1)
    simp [sum_shellsBelow, pcost, w, Fin.prod_univ_three, ax]
  rw [this, mul_sum]
  --> ⊢ … ≤ ∑ i ∈ shellsBelow n, 2 * (w i * ∫ (x : Space), (χ i x * gs β b x) ^ 2)
  refine sum_le_sum fun m hm => ?_
  --> m : Fin 3 → ℕ;  hm : m ∈ shellsBelow n
  --> ⊢ (∑ x, w m * rdm₁ ψ x (fun x => χ m x * gs β b x) fun x => χ m x * gs β b x) ≤ 2 * (w m * ∫ (x : Space), (χ m x * gs β b x) ^ 2)
  rw [← mul_sum, mul_left_comm]
  --> ⊢ (w m * ∑ i, rdm₁ ψ i (fun x => χ m x * gs β b x) fun x => χ m x * gs β b x) ≤ w m * (2 * …)
  refine mul_le_mul_of_nonneg_left ?_ (mul_nonneg ha.le ?_)
  --> ⊢ (∑ i, …) ≤ 2 * …
  · have S (s) := spinRdm₁_le s hP hψ.rapid (g := fun x => χ m x * gs β b x) (by have := hχ m; clear_value χ; /-> s : ℕ;  this : Trial (χ m)  ⊢ Rapid fun x => χ m x * gs β b x -/ fun_prop)
    --> S : ∀ (s : ℕ), (spinRdm₁ up ψ s (fun x => χ m x * gs β b x) fun x => χ m x * gs β b x) ≤ (∫ (y : Space), (χ m y * gs β b y) ^ 2) * ∫ (x : Config N), ψ x ^ 2
    simp only [h1, spinRdm₁] at S
    --> S : ∀ (s : ℕ), (∑ i with spin up i = s, rdm₁ ψ i (fun x => χ m x * gs β b x) fun x => χ m x * gs β b x) ≤ … * 1
    rw [sum_by_spin up, sum_range_succ, sum_range_one]; /-> ⊢ ((∑ i with spin up i = 0, …) + ∑ i with spin up i = 1, rdm₁ ψ i (fun x => χ m x * gs β b x) fun x => χ m x * gs β b x) ≤ … -/ linarith [S 0, S 1]
  --> ⊢ 0 ≤ ↑n - ↑(m 0) - ↑(m 1) - ↑(m 2)
  · have := (mem_filter.1 hm).2
    --> this : ∑ k, m k < n
    rw [Fin.sum_univ_three] at this
    --> this : m 0 + m 1 + m 2 < n
    have : (m 0 + m 1 + m 2 : ℝ) < n := by exact_mod_cast this
    linarith
end QM
end
end

-- Module C
def C.Facts : Prop :=
  (∀ «k» : ℕ, «k» < (2 : ℕ) → (∀ «i» : ℕ, «i» < (Numerics.«nP» «k») → (((0 : ℝ) < (Numerics.«pC» «k» «i»)) ∧ (((0 : ℝ) < (Numerics.«pBe» «k» «i»)) ∧ (((0 : ℝ) < (Numerics.«pE» «k» «i»)) ∧ (((0 : ℝ) ≤ (Numerics.«pH» «k» «i»)) ∧ (((0 : ℝ) ≤ (((1 : ℝ) - (Numerics.«pE» «k» «i»)) - … (the rest restates the numerics in Lean)
section
noncomputable section
namespace QM
open Finset Numerics Real
variable {k : ℕ} {x : Space}
def RR (k m a : ℕ) : Space := !₂[YY k m a 0, YY k m a 1, YY k m a 2]
lemma len3_eq (a b c d e f : ℝ) : ‖(!₂[a,b,c] : Space) - !₂[d,e,f]‖ = len3 (a-d) (b-e) (c-f) := by
  simp [EuclideanSpace.norm_eq, Fin.sum_univ_three, len3, sq]
lemma ZZ_mem (a) : ZZ a ∈ Set.Icc (0:ℝ) 8 := by
  have I (p : Prop) [Decidable p] (a b : ℝ) (h : a ∈ Set.Icc (0:ℝ) 8) (g : b ∈ Set.Icc (0:ℝ) 8) : ite p a b ∈ Set.Icc (0:ℝ) 8 := by split <;> assumption
  unfold ZZ
  iterate 57 refine I _ _ _ (by norm_num) ?_
  --> ⊢ 0 ∈ Set.Icc 0 8
  norm_num
lemma Zr_mem (a) : 0 ≤ Zr a ∧ Zr a ≤ 8 := by
  unfold Zr; split
  --> h✝ : a = 51  ⊢ 0 ≤ 0 ∧ 0 ≤ 8
  · norm_num
  --> h✝ : ¬a = 51  ⊢ 0 ≤ ZZ a ∧ ZZ a ≤ 8
  · exact ZZ_mem a
def VV (k : ℕ) (w : ℝ) (x : Space) : ℝ := ∑ a ∈ range 57,
  (w * (Zr a * (1 / ‖x - RR k k a‖ - sing ‖x - RR k k a‖)) + Zr a ^ 2 * cut ‖x - RR k k a‖ ^ 4 / 2)
lemma v1_le {l r u : ℝ} (h0 : 0 ≤ l) (h1 : l ≤ r) (h2 : r ≤ u) : 1 / r - sing r ≤ v1 l u := by
  have r0 := h0.trans h1; have u0 := r0.trans h2
  --> r0 : 0 ≤ r;  u0 : 0 ≤ u
  unfold v1 sing
  --> ⊢ 1 / r - (cut r ^ 2 / r - 2 / 0.81 * r * cut r) ≤ max (1 / max l 0.9) (min u 0.9 / 0.81 * (4 - 3 * l ^ 2 / 0.81))
  rcases le_total r 0.9 with h | h
  --> h : r ≤ 0.9
  · refine le_max_of_le_right (le_trans (b := r / 0.81 * (4 - 3 * r ^ 2 / 0.81)) (le_of_eq ?_) ?_)
    --> ⊢ 1 / r - (cut r ^ 2 / r - 2 / 0.81 * r * cut r) = r / 0.81 * (4 - 3 * r ^ 2 / 0.81)
    · rw [cut1 r0 h]
      --> ⊢ 1 / r - ((1 - r ^ 2 / 0.81) ^ 2 / r - 2 / 0.81 * r * (1 - r ^ 2 / 0.81)) = r / 0.81 * (4 - 3 * r ^ 2 / 0.81)
      by_cases z : r = 0
      --> z : r = 0
      · simp [z]
      --> z : ¬r = 0
      field_simp; /-> ⊢ 0.81 ^ 2 - (0.81 - r ^ 2) * (0.81 - r ^ 2 - r ^ 2 * 2) = r ^ 2 * (0.81 * 4 - r ^ 2 * 3) -/ ring
    --> ⊢ r / 0.81 * (4 - 3 * r ^ 2 / 0.81) ≤ min u 0.9 / 0.81 * (4 - 3 * l ^ 2 / 0.81)
    · have : 0 ≤ 4 - 3 * r ^ 2 / 0.81 := by norm_num at h ⊢; /-> h : r ≤ 9 / 10  ⊢ 3 * r ^ 2 / (81 / 100) ≤ 4 -/ nlinarith
      have := le_min h2 h
      --> this : r ≤ min u 0.9
      gcongr
  --> h : 0.9 ≤ r
  · refine le_max_of_le_left ?_
    --> ⊢ 1 / r - (cut r ^ 2 / r - 2 / 0.81 * r * cut r) ≤ 1 / max l 0.9
    simpa [cut0 h] using one_div_le_one_div_of_le (by positivity) (max_le h1 h)
lemma cut_le {l r : ℝ} (h0 : 0 ≤ l) (h : l ≤ r) : cut r ^ 4 ≤ cut l ^ 4 := by
  simp only [cut_eq]; /-> ⊢ max 0 (1 - r ^ 2 / 0.81) ^ 4 ≤ max 0 (1 - l ^ 2 / 0.81) ^ 4 -/ gcongr
lemma near {p : Space} {h} (H : ‖x - p‖ ≤ h) (c) : max 0 (‖p - c‖ - h) ≤ ‖x - c‖ ∧ ‖x - c‖ ≤ ‖p - c‖ + h :=
  ⟨max_le (norm_nonneg _) (by linarith [norm_sub_le_norm_sub_add_norm_sub p x c, norm_sub_rev x p]), by linarith [norm_sub_le_norm_sub_add_norm_sub x p c]⟩
lemma vball_le {w a b c h} (hw : 0 ≤ w) (H : ‖x - !₂[a,b,c]‖ ≤ h) : VV k w x ≤ vball k w a b c h := by
  simp only [VV, vball, ← len3_eq]
  --> ⊢ ∑ a ∈ range 57, (w * (Zr a * (1 / ‖x - RR k k a‖ - sing ‖x - RR k k a‖)) + Zr a ^ 2 * cut ‖x - RR k k a‖ ^ 4 / 2) ≤ ∑ x ∈ range 57, (w * (Zr x * v1 (max 0 (‖!₂[a, b, c] - !₂[YY k k x 0, YY k k x 1, YY k k x 2]‖ - h)) (‖!₂[a, b, c] - !₂[YY k k x 0, YY k k x 1, YY k k x 2]‖ + h)) + Zr x ^ 2 * cut (max 0 (‖!₂[a, b, c] - !₂[YY k k x 0, YY k k x 1, YY k k x 2]‖ - h)) ^ 4 / 2)
  refine sum_le_sum fun i _ => ?_
  --> i : ℕ;  x✝ : i ∈ range 57
  --> ⊢ w * (Zr i * (1 / ‖x - RR k k i‖ - sing ‖x - RR k k i‖)) + Zr i ^ 2 * cut ‖x - RR k k i‖ ^ 4 / 2 ≤ w * (Zr i * v1 (max 0 (‖!₂[a, b, c] - !₂[YY k k i 0, YY k k i 1, YY k k i 2]‖ - h)) (‖!₂[a, b, c] - !₂[YY k k i 0, YY k k i 1, YY k k i 2]‖ + h)) + Zr i ^ 2 * cut (max 0 (‖!₂[a, b, c] - !₂[YY k k i 0, YY k k i 1, YY k k i 2]‖ - h)) ^ 4 / 2
  have n := near H (RR k k i); have := (Zr_mem i).1
  --> n : max 0 (‖!₂[a, b, c] - RR k k i‖ - h) ≤ ‖x - RR k k i‖ ∧ ‖x - RR k k i‖ ≤ ‖!₂[a, b, c] - RR k k i‖ + h
  --> this : 0 ≤ Zr i
  grw [v1_le (le_max_left _ _) n.1 n.2, cut_le (le_max_left _ _) n.1]; /-> ⊢ w * (Zr i * v1 (max 0 (‖!₂[a, b, c] - RR k k i‖ - h)) (‖!₂[a, b, c] - RR k k i‖ + h)) + Zr i ^ 2 * cut (max 0 (‖!₂[a, b, c] - RR k k i‖ - h)) ^ 4 / 2 ≤ … -/ rfl
lemma VV_le {w} (hw : 0 ≤ w) (h1 : w ≤ 1) : VV k w x ≤ 5000 := by
  refine (sum_le_sum (g := fun _ => 1 * (8 * 5) + 8 ^ 2 * cut 0 ^ 4 / 2) fun i _ => ?_).trans (by norm_num [cut_eq])
  --> i : ℕ;  x✝ : i ∈ range 57
  --> ⊢ w * (Zr i * (1 / ‖x - RR k k i‖ - sing ‖x - RR k k i‖)) + Zr i ^ 2 * cut ‖x - RR k k i‖ ^ 4 / 2 ≤ 1 * (8 * 5) + 8 ^ 2 * cut 0 ^ 4 / 2
  obtain ⟨a, b⟩ := Zr_mem i
  --> a : 0 ≤ Zr i;  b : Zr i ≤ 8
  have v (u) : v1 0 u ≤ 5 := by
    refine max_le (by norm_num) ?_
    --> ⊢ min u 0.9 / 0.81 * (4 - 3 * 0 ^ 2 / 0.81) ≤ 5
    have := min_le_right u 0.9
    --> this : min u 0.9 ≤ 0.9
    generalize min u 0.9 = t at *
    --> t : ℝ;  this : t ≤ 0.9  ⊢ t / 0.81 * (4 - 3 * 0 ^ 2 / 0.81) ≤ 5
    norm_num at this ⊢; /-> this : t ≤ 9 / 10  ⊢ t / (81 / 100) * 4 ≤ 5 -/ linarith
  grw [v1_le le_rfl (norm_nonneg _) le_rfl, v, cut_le le_rfl (norm_nonneg _)]
  --> ⊢ w * (Zr i * 5) + Zr i ^ 2 * cut 0 ^ 4 / 2 ≤ 1 * (8 * 5) + 8 ^ 2 * cut 0 ^ 4 / 2
  gcongr
def cyl (z s t : ℝ) : Space := !₂[s * cos t, s * sin t, z]
lemma cyl_d (z s z' s' t) : ‖cyl z s t - cyl z' s' t‖ = √((z - z') ^ 2 + (s - s') ^ 2) := by
  simp only [cyl, len3_eq, len3]; congr 1; /-> ⊢ (s * cos t - s' * cos t) * (s * cos t - s' * cos t) + (s * sin t - s' * sin t) * (s * sin t - s' * sin t) + (z - z') * (z - z') = (z - z') ^ 2 + (s - s') ^ 2 -/ linear_combination (s - s') ^ 2 * sin_sq_add_cos_sq t
lemma cyl_ax (z s t c) : ‖cyl z s t - ax c‖ = dax z s c := by
  simp only [cyl, ax, len3_eq, len3, dax]; congr 1; /-> ⊢ (s * cos t - 0) * (s * cos t - 0) + (s * sin t - 0) * (s * sin t - 0) + (z - c) * (z - c) = s * s + (z - c) * (z - c) -/ linear_combination s ^ 2 * sin_sq_add_cos_sq t
lemma cyl_t (z s t u) : ‖cyl z s t - cyl z s u‖ ≤ |s| * |t - u| := by
  rw [← abs_mul, ← sqrt_sq_eq_abs]; simp only [cyl, len3_eq, len3]; apply sqrt_le_sqrt
  --> ⊢ (s * cos t - s * cos u) * (s * cos t - s * cos u) + (s * sin t - s * sin u) * (s * sin t - s * sin u) + (z - z) * (z - z) ≤ (s * (t - u)) ^ 2
  have := one_sub_sq_div_two_le_cos (x := t - u); rw [cos_sub] at this
  --> this : 1 - (t - u) ^ 2 / 2 ≤ cos t * cos u + sin t * sin u
  linear_combination 2 * s ^ 2 * this + s ^ 2 * sin_sq_add_cos_sq t + s ^ 2 * sin_sq_add_cos_sq u
lemma tile (f : ℕ → ℝ) {z} (n) (h0 : f 0 ≤ z) (h : z ≤ f (n+1)) : ∃ i < n+1, f i ≤ z ∧ z ≤ f (i+1) := by
  induction n with
  | zero => exact ⟨0, by simp, h0, h⟩
  | succ n ih =>
    rcases le_total z (f (n+1)) with c | c
    · obtain ⟨i, a, b⟩ := ih c; exact ⟨i, by omega, b⟩
    · exact ⟨n+1, by omega, c, h⟩
lemma vring_le {w z s t h} (n) (hw : 0 ≤ w) (ht : |t| ≤ π) (H : ‖x - cyl z s t‖ ≤ h) : VV k w x ≤ vring n k w z s h := by
  unfold vring
  --> ⊢ VV k w x ≤ vmax (n + 1) k w z s h (π / (↑n + 1))
  have e : (n + 1) * (π / (n + 1)) = π := by field_simp
  generalize π / (n + 1) = d at *
  --> d : ℝ;  e : (↑n + 1) * d = π  ⊢ VV k w x ≤ vmax (n + 1) k w z s h d
  rw [abs_le] at ht
  --> ht : -π ≤ t ∧ t ≤ π
  obtain ⟨i, hi, a, b⟩ := tile (fun i => 2 * i * d - π) (z := t) n (by simpa using ht.1) (by push_cast; /-> ⊢ t ≤ 2 * (↑n + 1) * d - π -/ linarith)
  --> i : ℕ;  hi : i < n + 1;  a : 2 * ↑i * d - π ≤ t;  b : t ≤ 2 * ↑(i + 1) * d - π
  generalize n + 1 = m at hi ⊢
  --> m : ℕ;  hi : i < m  ⊢ VV k w x ≤ vmax m k w z s h d
  induction m with
  --> hi : i < 0  ⊢ VV k w x ≤ vmax 0 k w z s h d
  | zero => omega
  | succ m ih =>
    --> ih : i < m → VV k w x ≤ vmax m k w z s h d;  hi : i < m + 1  ⊢ VV k w x ≤ vmax (m + 1) k w z s h d
    rw [vmax, if_neg (by omega)]
    --> ⊢ VV k w x ≤ max (vmax (m + 1 - 1) k w z s h d) (vball k w (s * cos ((2 * ↑(m + 1) - 1) * d - π)) (s * sin ((2 * ↑(m + 1) - 1) * d - π)) z (h + |s| * d))
    rcases Nat.lt_succ_iff_lt_or_eq.1 hi with c | rfl
    --> c : i < m
    · exact le_max_of_le_left (ih c)
    --> ih : i < i → VV k w x ≤ vmax i k w z s h d;  hi : i < i + 1
    --> ⊢ VV k w x ≤ max (vmax (i + 1 - 1) k w z s h d) (vball k w (s * cos ((2 * ↑(i + 1) - 1) * d - π)) (s * sin ((2 * ↑(i + 1) - 1) * d - π)) z (h + |s| * d))
    refine le_max_of_le_right (vball_le hw ((norm_sub_le_norm_sub_add_norm_sub _ _ _).trans (add_le_add H ((cyl_t _ _ _ _).trans ?_))))
    --> ⊢ |s| * |t - ((2 * ↑(i + 1) - 1) * d - π)| ≤ |s| * d
    gcongr; push_cast at b ⊢; rw [abs_le]; /-> b : t ≤ 2 * (↑i + 1) * d - π  ⊢ -d ≤ t - ((2 * (↑i + 1) - 1) * d - π) ∧ t - ((2 * (↑i + 1) - 1) * d - π) ≤ d -/ constructor <;> linarith
def GG (k i : ℕ) (x : Space) : ℝ := pC k i * exp (-pBe k i * ‖x - ax (pB k i)‖ ^ 2)
def gg (k : ℕ) (x : Space) : ℝ := ∑ i ∈ range (nP k), GG k i x
def ww (k : ℕ) (x : Space) : ℝ := wid k ‖x - ax (par k 3)‖
def phi (k : ℕ) (x : Space) : ℝ := ∑ i ∈ range (nQ k), qQ k i * softCoulomb (1 / √(ww k x + qV k i)) ‖x - ax (qC k i)‖
def uu (k i : ℕ) (x : Space) : ℝ := reg k i ‖x - ax (pA k i)‖ ‖x - ax (pB k i)‖ (VV k 1 x + 2 * (1 / √(2 * π * ww k x))) (VV k 0 x) + (pH k i * pZe k i - 1) / ‖x‖
def Good (k : ℕ) (x : Space) : Prop := 1 / ‖x‖ ≤ ∑ i ∈ range (nP k), GG k i x * uu k i x +
  (2 * √(gg k x) * phi k x + par k 4 + 1 / ‖x - RR k (1-k) 51‖)
lemma minmul {l x u a b : ℝ} (h0 : 0 ≤ x) (h1 : l ≤ x) (h2 : x ≤ u) (h : a ≤ b) : min (l * a) (u * a) ≤ x * b := by
  rcases le_total 0 a with c | c
  --> c : 0 ≤ a
  · exact min_le_of_left_le (by nlinarith)
  --> c : a ≤ 0
  · exact min_le_of_right_le (by nlinarith)
lemma soft_le {m n r s : ℝ} (h0 : 0 ≤ m) (h : m ≤ n) (r0 : 0 ≤ r) (g : r ≤ s) : softCoulomb m s ≤ softCoulomb n r := by
  refine mul_le_mul_of_nonneg_left (le_trans (b := ∫ t in 0..m, exp (-t ^ 2 * r ^ 2)) ?_ ?_) (by positivity)
  --> ⊢ ∫ (t : ℝ) in 0..m, rexp (-t ^ 2 * s ^ 2) ≤ ∫ (t : ℝ) in 0..m, rexp (-t ^ 2 * r ^ 2)
  · exact intervalIntegral.integral_mono h0 (Continuous.intervalIntegrable (by fun_prop) _ _) (Continuous.intervalIntegrable (by fun_prop) _ _) fun t => by simp only [neg_mul]; /-> t : ℝ  ⊢ rexp (-(t ^ 2 * s ^ 2)) ≤ rexp (-(t ^ 2 * r ^ 2)) -/ gcongr
  --> ⊢ ∫ (t : ℝ) in 0..m, rexp (-t ^ 2 * r ^ 2) ≤ ∫ (t : ℝ) in 0..n, rexp (-t ^ 2 * r ^ 2)
  · exact intervalIntegral.integral_mono_interval le_rfl h0 h (.of_forall fun _ => (exp_pos _).le) (Continuous.intervalIntegrable (by fun_prop) _ _)
section
variable (F : C.Facts) (hk : k < 2)
include F hk
lemma fP {i} (hi : i ∈ range (nP k)) : 0 < pC k i ∧ 0 < pBe k i ∧ 0 < pE k i ∧ 0 ≤ pH k i ∧ 0 ≤ 1 - pE k i - pH k i ∧ 0 < pAl k i ∧ 0 ≤ pZe k i ∧ |pA k i| ≤ 10000 ∧ |pB k i| ≤ 10000 :=
  F.1 k hk i (mem_range.1 hi)
lemma fP2 {i} (hi : i ∈ range (nP k)) : 0 ≤ pO k i ∧ 0 ≤ 1 / pE k i - 1 := by
  obtain ⟨a,b,c,d,e,-⟩ := fP F hk hi
  --> a : 0 < pC k i;  b : 0 < pBe k i;  c : 0 < pE k i;  d : 0 ≤ pH k i;  e : 0 ≤ 1 - pE k i - pH k i
  exact ⟨by unfold pO; positivity, sub_nonneg.2 (one_le_one_div c (by linarith))⟩
lemma wid_ge (d) : par k 0 ≤ wid k d := by
  obtain ⟨a,b,c,-⟩ := F.2.2.1 k hk
  --> a : 0 < par k 0;  b : 0 ≤ par k 1;  c : 0 ≤ par k 2
  exact le_add_of_nonneg_right (by positivity)
lemma wid_pos (d) : 0 < wid k d := (F.2.2.1 k hk).1.trans_le (wid_ge F hk d)
lemma phi0 : 0 ≤ phi k x := sum_nonneg fun i hi => mul_nonneg (F.2.1 k hk i (mem_range.1 hi)).1 (softCoulomb_nonneg (by positivity) _)
lemma leaf_ok {z s t h V U} (x0 : x ≠ 0) (x1 : x ≠ RR k (1-k) 51) (x2 : ∀ i, x ≠ ax (qC k i)) (H : ‖x - cyl z s t‖ ≤ h) (hV : VV k 1 x ≤ V) (hU : VV k 0 x ≤ U)
    (L : 1 < leaf k z s h V U) : Good k x := by
  have lo (c) := (near H (ax c)).1
  --> lo : ∀ (c : ℝ), max 0 (‖cyl z s t - ax c‖ - h) ≤ ‖x - ax c‖
  have hi (c) := (near H (ax c)).2
  --> hi : ∀ (c : ℝ), ‖x - ax c‖ ≤ ‖cyl z s t - ax c‖ + h
  simp only [cyl_ax] at lo hi
  --> lo : ∀ (c : ℝ), max 0 (dax z s c - h) ≤ ‖x - ax c‖;  hi : ∀ (c : ℝ), ‖x - ax c‖ ≤ dax z s c + h
  have rl := lo 0; have ru := hi 0
  --> rl : max 0 (dax z s 0 - h) ≤ ‖x - ax 0‖;  ru : ‖x - ax 0‖ ≤ dax z s 0 + h
  simp only [ax0, sub_zero] at rl ru
  --> rl : max 0 (dax z s 0 - h) ≤ ‖x‖;  ru : ‖x‖ ≤ dax z s 0 + h
  have r0 := norm_pos_iff.2 x0
  --> r0 : 0 < ‖x‖
  obtain ⟨p0,p1,p2,p4⟩ := F.2.2.1 k hk
  --> p0 : 0 < par k 0;  p1 : 0 ≤ par k 1;  p2 : 0 ≤ par k 2;  p4 : 0 ≤ par k 4
  have wl : wid k (max 0 (dax z s (par k 3) - h)) ≤ ww k x := by have := lo (par k 3); unfold ww wid; /-> this : max 0 (dax z s (par k 3) - h) ≤ ‖x - ax (par k 3)‖  ⊢ par k 0 + par k 1 * min (max 0 (dax z s (par k 3) - h) ^ 2) (par k 2) ≤ par k 0 + par k 1 * min (‖x - ax (par k 3)‖ ^ 2) (par k 2) -/ gcongr
  have wu : ww k x ≤ wid k (dax z s (par k 3) + h) := by have := hi (par k 3); unfold ww wid; /-> this : ‖x - ax (par k 3)‖ ≤ dax z s (par k 3) + h  ⊢ par k 0 + par k 1 * min (‖x - ax (par k 3)‖ ^ 2) (par k 2) ≤ par k 0 + par k 1 * min ((dax z s (par k 3) + h) ^ 2) (par k 2) -/ gcongr
  have w0 := wid_pos F hk (max 0 (dax z s (par k 3) - h))
  --> w0 : 0 < wid k (max 0 (dax z s (par k 3) - h))
  have w1 := w0.trans_le wl
  --> w1 : 0 < ww k x
  have gl (i) (h' : i ∈ range (nP k)) : pC k i * exp (-pBe k i * (dax z s (pB k i) + h) ^ 2) ≤ GG k i x := by
    obtain ⟨a,b,-⟩ := fP F hk h'; have := hi (pB k i)
    --> a : 0 < pC k i;  b : 0 < pBe k i;  this : ‖x - ax (pB k i)‖ ≤ dax z s (pB k i) + h
    simp only [GG, neg_mul]; /-> ⊢ pC k i * rexp (-(pBe k i * (dax z s (pB k i) + h) ^ 2)) ≤ pC k i * rexp (-(pBe k i * ‖x - ax (pB k i)‖ ^ 2)) -/ gcongr
  have ph := phi0 F hk (x := x)
  --> ph : 0 ≤ phi k x
  rw [Good, div_le_iff₀' r0, mul_add, mul_sum]
  --> ⊢ 1 ≤ ∑ i ∈ range (nP k), ‖x‖ * (GG k i x * uu k i x) + ‖x‖ * (2 * √(gg k x) * phi k x + par k 4 + 1 / ‖x - RR k (1 - k) 51‖)
  refine L.le.trans ?_
  --> ⊢ leaf k z s h V U ≤ …
  simp only [leaf]
  refine add_le_add (sum_le_sum fun i h' => ?_) ?_
  --> i : ℕ;  h' : i ∈ range (nP k)  ⊢ (long)
  · obtain ⟨a,b,-⟩ := fP F hk h'; obtain ⟨c,d⟩ := fP2 F hk h'
    --> a : 0 < pC k i;  b : 0 < pBe k i;  c : 0 ≤ pO k i;  d : 0 ≤ 1 / pE k i - 1  ⊢ (long)
    have := lo (pB k i); have := hi (pB k i); have := hi (pA k i)
    --> this✝¹ : max 0 (dax z s (pB k i) - h) ≤ ‖x - ax (pB k i)‖
    --> this✝ : ‖x - ax (pB k i)‖ ≤ dax z s (pB k i) + h;  this : ‖x - ax (pA k i)‖ ≤ dax z s (pA k i) + h
    --> ⊢ (long)
    rw [mul_left_comm ‖x‖]
    refine minmul (by unfold GG; positivity) (gl i h') (by simp only [GG, neg_mul]; gcongr) ?_
    --> ⊢ min (max 0 (dax z s 0 - h) * reg k i (dax z s (pA k i) + h) (dax z s (pB k i) + h) (V + 2 * (1 / √(2 * π * wid k (max 0 (dax z s (par k 3) - h))))) U) ((dax z s 0 + h) * reg k i (dax z s (pA k i) + h) (dax z s (pB k i) + h) (V + 2 * (1 / √(2 * π * wid k (max 0 (dax z s (par k 3) - h))))) U) + (pH k i * pZe k i - 1) ≤ ‖x‖ * uu k i x
    rw [uu, mul_add ‖x‖, mul_div_cancel₀ _ r0.ne', add_le_add_iff_right]
    --> ⊢ … ≤ ‖x‖ * reg k i ‖x - ax (pA k i)‖ ‖x - ax (pB k i)‖ (VV k 1 x + 2 * (1 / √(2 * π * ww k x))) (VV k 0 x)
    refine minmul r0.le rl ru ?_
    --> ⊢ reg k i (dax z s (pA k i) + h) (dax z s (pB k i) + h) (V + 2 * (1 / √(2 * π * wid k (max 0 (dax z s (par k 3) - h))))) U ≤ reg k i ‖x - ax (pA k i)‖ ‖x - ax (pB k i)‖ (VV k 1 x + 2 * (1 / √(2 * π * ww k x))) (VV k 0 x)
    unfold reg; /-> ⊢ pK k i - pO k i * (dax z s (pA k i) + h) ^ 2 - pBe k i ^ 2 / 2 * (dax z s (pB k i) + h) ^ 2 - … - (1 / pE k i - 1) * U ≤ pK k i - pO k i * ‖x - ax (pA k i)‖ ^ 2 - pBe k i ^ 2 / 2 * ‖x - ax (pB k i)‖ ^ 2 - … - (1 / pE k i - 1) * VV k 0 x -/ gcongr
  --> ⊢ max 0 (dax z s 0 - h) * (2 * √(∑ x ∈ range (nP k), pC k x * rexp (-pBe k x * (dax z s (pB k x) + h) ^ 2)) * ∑ x ∈ range (nQ k), qQ k x * (erf (1 / √(wid k (dax z s (par k 3) + h) + qV k x) * (dax z s (qC k x) + h)) / (dax z s (qC k x) + h)) + par k 4 + 1 / (dax z s (par k 5) + h + off k)) ≤ …
  refine (mul_le_mul_of_nonneg_left ?_ (le_max_left _ _)).trans (mul_le_mul_of_nonneg_right rl (by positivity))
  --> ⊢ … + 1 / (dax z s (par k 5) + h + off k) ≤ 2 * √(gg k x) * phi k x + par k 4 + 1 / ‖x - RR k (1 - k) 51‖
  refine add_le_add (add_le_add ?_ le_rfl) (one_div_le_one_div_of_le (norm_sub_pos_iff.2 x1) ?_)
  --> ⊢ … ≤ 2 * √(gg k x) * phi k x
  · refine (mul_le_mul_of_nonneg_left (sum_le_sum fun i h' => ?_) (by positivity)).trans (mul_le_mul_of_nonneg_right
      (mul_le_mul_of_nonneg_left (sqrt_le_sqrt (sum_le_sum gl)) zero_le_two) ph)
    --> i : ℕ;  h' : i ∈ range (nQ k)
    --> ⊢ qQ k i * (erf (1 / √(wid k (dax z s (par k 3) + h) + qV k i) * (dax z s (qC k i) + h)) / (dax z s (qC k i) + h)) ≤ qQ k i * softCoulomb (1 / √(ww k x + qV k i)) ‖x - ax (qC k i)‖
    obtain ⟨a,b⟩ := F.2.1 k hk i (mem_range.1 h')
    --> a : 0 ≤ qQ k i;  b : 0 < qV k i
    rw [← softCoulomb_eq_erf _ ((norm_sub_pos_iff.2 (x2 i)).trans_le (hi _)).ne']
    --> ⊢ qQ k i * softCoulomb (1 / …) (dax z s (qC k i) + h) ≤ …
    exact mul_le_mul_of_nonneg_left (soft_le (by positivity) (by gcongr) (norm_nonneg _) (hi _)) a
  --> ⊢ ‖x - RR k (1 - k) 51‖ ≤ dax z s (par k 5) + h + off k
  · refine (norm_sub_le_norm_sub_add_norm_sub _ _ _).trans (add_le_add (hi _) ?_)
    --> ⊢ ‖ax (par k 5) - RR k (1 - k) 51‖ ≤ off k
    rw [norm_sub_rev, RR, ax, len3_eq]; /-> ⊢ len3 (YY k (1 - k) 51 0 - 0) (YY k (1 - k) 51 1 - 0) (YY k (1 - k) 51 2 - par k 5) ≤ off k -/ simp [off]
lemma bad_ok {z0 s0 t} (e : x = cyl z0 s0 t) (ht : |t| ≤ π) (x0 : x ≠ 0) (x1 : x ≠ RR k (1-k) 51) (x2 : ∀ i, x ≠ ax (qC k i)) (n) :
    ∀ {z s a b V U}, bad n k z s a b V U = 0 → |z0 - z| ≤ a → |s0 - s| ≤ b → VV k 1 x ≤ V → VV k 0 x ≤ U → Good k x := by
  have half {p q a : ℝ} (h : |p - q| ≤ a) : |p - (q - a/2)| ≤ a/2 ∨ |p - (q + a/2)| ≤ a/2 := by
    simp only [abs_le] at h ⊢
    --> h : -a ≤ p - q ∧ p - q ≤ a
    --> ⊢ -(a / 2) ≤ p - (q - a / 2) ∧ p - (q - a / 2) ≤ a / 2 ∨ -(a / 2) ≤ p - (q + a / 2) ∧ p - (q + a / 2) ≤ a / 2
    rcases le_total p q with c | c <;> [left; right] <;> constructor <;> linarith
  induction n with
  --> ⊢ ∀ {z s a b V U : ℝ}, bad 0 k z s a b V U = 0 → …
  | zero => intro z s a b V U h; rw [bad] at h; /-> z s a b V U : ℝ -/ simp at h
  | succ n ih =>
    --> ih : ∀ {z s a b V U : ℝ}, bad n k z s a b V U = 0 → |z0 - z| ≤ a → |s0 - s| ≤ b → VV k 1 x ≤ V → VV k 0 x ≤ U → Good k x
    --> ⊢ ∀ {z s a b V U : ℝ}, bad (n + 1) k z s a b V U = 0 → …
    intro z s a b V U h hz hs hV hU
    --> z s a b V U : ℝ;  h : bad (n + 1) k z s a b V U = 0;  hz : |z0 - z| ≤ a;  hs : |s0 - s| ≤ b
    --> hV : VV k 1 x ≤ V;  hU : VV k 0 x ≤ U
    have H : ‖x - cyl z s t‖ ≤ √(a * a + b * b) := by
      rw [e, cyl_d, ← sq, ← sq, ← sq_abs, ← sq_abs (s0 - s)]; /-> ⊢ √(|z0 - z| ^ 2 + |s0 - s| ^ 2) ≤ √(a ^ 2 + b ^ 2) -/ gcongr
    rw [bad] at h
    generalize eW : @ite ℝ _ (_) (min V _) V = W at h
    --> W : ℝ
    --> eW : (if 40001e-7 < √(a * a + b * b) / min (1 + z * z + s * s) (1 + 3 * (|z| + s) + 20 * max 0 (|z| + s - 22)) then min V (vring (if 120001e-7 < √(a * a + b * b) / min (1 + z * z + s * s) (1 + 3 * (|z| + s) + 20 * max 0 (|z| + s - 22)) then 47 else 127) k 1 z s √(a * a + b * b)) else V) = W
    generalize eT : @ite ℝ _ (_) (min U _) U = T at h
    --> T : ℝ
    --> eT : (if 40001e-7 < √(a * a + b * b) / min (1 + z * z + s * s) (1 + 3 * (|z| + s) + 20 * max 0 (|z| + s - 22)) ∧ 1e-6 < U then min U (vring 47 k 0 z s √(a * a + b * b)) else U) = T
    --> h : (if n + 1 = 0 then 1 else if 1 < leaf k z s (√(a * a + b * b)) W T then 0 else if b < a then bad (n + 1 - 1) k (z - a / 2) s (a / 2) b W T + bad (n + 1 - 1) k (z + a / 2) s (a / 2) b W T else bad (n + 1 - 1) k z (s - b / 2) a (b / 2) W T + bad (n + 1 - 1) k z (s + b / 2) a (b / 2) W T) = 0
    have hW : VV k 1 x ≤ W := by
      rw [← eW]; split; /-> h✝ : 40001e-7 < √(a * a + b * b) / min (1 + z * z + s * s) (1 + 3 * (|z| + s) + 20 * max 0 (|z| + s - 22))  ⊢ VV k 1 x ≤ min V (vring (if 120001e-7 < √(a * a + b * b) / min (1 + z * z + s * s) (1 + 3 * (|z| + s) + 20 * max 0 (|z| + s - 22)) then 47 else 127) k 1 z s √(a * a + b * b)) -/ exacts [le_min hV (vring_le _ zero_le_one ht H), hV]
    have hT : VV k 0 x ≤ T := by
      rw [← eT]; split; /-> h✝ : 40001e-7 < √(a * a + b * b) / min (1 + z * z + s * s) (1 + 3 * (|z| + s) + 20 * max 0 (|z| + s - 22)) ∧ 1e-6 < U  ⊢ VV k 0 x ≤ min U (vring 47 k 0 z s √(a * a + b * b)) -/ exacts [le_min hU (vring_le _ le_rfl ht H), hU]
    rw [if_neg (by omega)] at h
    --> h : (if … then 0 else …) = 0
    split_ifs at h with c d
    --> c : 1 < leaf k z s (√(a * a + b * b)) W T;  h : 0 = 0
    · exact leaf_ok F hk x0 x1 x2 H hW hT c
    --> c : ¬1 < leaf k z s (√(a * a + b * b)) W T;  d : b < a
    --> h : bad (n + 1 - 1) k (z - a / 2) s (a / 2) b W T + bad (n + 1 - 1) k (z + a / 2) s (a / 2) b W T = 0
    · rw [Nat.add_eq_zero_iff] at h
      --> h : bad (n + 1 - 1) k (z - a / 2) s (a / 2) b W T = 0 ∧ bad (n + 1 - 1) k (z + a / 2) s (a / 2) b W T = 0
      exact (half hz).elim (ih h.1 · hs hW hT) (ih h.2 · hs hW hT)
    --> c : ¬1 < leaf k z s (√(a * a + b * b)) W T;  d : ¬b < a
    --> h : bad (n + 1 - 1) k z (s - b / 2) a (b / 2) W T + bad (n + 1 - 1) k z (s + b / 2) a (b / 2) W T = 0
    · rw [Nat.add_eq_zero_iff] at h
      --> h : bad (n + 1 - 1) k z (s - b / 2) a (b / 2) W T = 0 ∧ bad (n + 1 - 1) k z (s + b / 2) a (b / 2) W T = 0
      exact (half hs).elim (ih h.1 hz · hW hT) (ih h.2 hz · hW hT)
lemma far_ok (hx : 20000000 ≤ ‖x‖) : Good k x := by
  have r : 1 / ‖x‖ ≤ 1 / 20000000 := by gcongr
  have S : ∑ i ∈ range (nP k), -(pC k i * (2 / (pBe k i * 10000000) ^ 2) * farK k i) ≤ ∑ i ∈ range (nP k), GG k i x * uu k i x := by
    refine sum_le_sum fun i hi => ?_
    --> i : ℕ;  hi : i ∈ range (nP k)
    --> ⊢ -(pC k i * (2 / (pBe k i * 10000000) ^ 2) * farK k i) ≤ GG k i x * uu k i x
    obtain ⟨c,b,-,h,-,-,z,A,B⟩ := fP F hk hi; obtain ⟨o,e⟩ := fP2 F hk hi
    --> c : 0 < pC k i;  b : 0 < pBe k i;  h : 0 ≤ pH k i;  z : 0 ≤ pZe k i;  A : |pA k i| ≤ 10000
    --> B : |pB k i| ≤ 10000;  o : 0 ≤ pO k i;  e : 0 ≤ 1 / pE k i - 1
    have na (c) : ‖ax c‖ = |c| := by simp [ax, EuclideanSpace.norm_eq, Fin.sum_univ_three, sqrt_sq_eq_abs]
    rw [← na] at A B
    --> A : ‖ax (pA k i)‖ ≤ 10000;  B : ‖ax (pB k i)‖ ≤ 10000
    have n1 := norm_sub_norm_le x (ax (pB k i)); have n2 := norm_sub_le x (ax (pA k i))
    --> n1 : ‖x‖ - ‖ax (pB k i)‖ ≤ ‖x - ax (pB k i)‖;  n2 : ‖x - ax (pA k i)‖ ≤ ‖x‖ + ‖ax (pA k i)‖
    have p0 := (F.2.2.1 k hk).1
    --> p0 : 0 < par k 0
    unfold GG
    --> ⊢ … ≤ pC k i * rexp (-pBe k i * ‖x - ax (pB k i)‖ ^ 2) * uu k i x
    set d := ‖x - ax (pB k i)‖ with hd
    --> ⊢ -(pC k i * (2 / (pBe k i * 10000000) ^ 2) * farK k i) ≤ pC k i * rexp (-pBe k i * d ^ 2) * uu k i x
    have d1 : 10000000 ≤ d := by linarith
    have d2 : ‖x - ax (pA k i)‖ ^ 2 ≤ (2 * d) ^ 2 := by gcongr; /-> ⊢ ‖x - ax (pA k i)‖ ≤ 2 * d -/ linarith
    have d3 : 1 ≤ d ^ 2 := one_le_pow₀ (by linarith)
    have w : 1 / √(2 * π * ww k x) ≤ 1 / √(2 * π * par k 0) := by gcongr; /-> ⊢ par k 0 ≤ ww k x -/ exact wid_ge F hk _
    have u : -(farK k i * d ^ 2) ≤ uu k i x := by
      have a1 := mul_le_mul_of_nonneg_left d3 (show 0 ≤ |pK k i| + (5001 + 2 * (1 / √(2 * π * par k 0))) + (1 / pE k i - 1) * 5000 by positivity)
      --> a1 : (|pK k i| + (5001 + 2 * (1 / √(2 * π * par k 0))) + (1 / pE k i - 1) * 5000) * 1 ≤ (|pK k i| + (5001 + 2 * (1 / √(2 * π * par k 0))) + (1 / pE k i - 1) * 5000) * d ^ 2
      have a2 : 0 ≤ pH k i * pZe k i / ‖x‖ := by positivity
      simp only [uu, reg, farK, ← hd, sub_div]
      --> ⊢ -((|pK k i| + 4 * pO k i + pBe k i ^ 2 / 2 + (5001 + 2 * (1 / √(2 * π * par k 0))) + (1 / pE k i - 1) * 5000) * d ^ 2) ≤ pK k i - pO k i * ‖x - ax (pA k i)‖ ^ 2 - pBe k i ^ 2 / 2 * d ^ 2 - (VV k 1 x + 2 * (1 / √(2 * π * ww k x))) - (1 / pE k i - 1) * VV k 0 x + (pH k i * pZe k i / ‖x‖ - 1 / ‖x‖)
      linarith [mul_le_mul_of_nonneg_left d2 o, neg_abs_le (pK k i), VV_le (k := k) (x := x) zero_le_one le_rfl, mul_le_mul_of_nonneg_left (VV_le (k := k) (x := x) le_rfl zero_le_one) e]
    have d0 : 0 < d := by linarith
    have ex : exp (-pBe k i * d ^ 2) * d ^ 2 ≤ 2 / (pBe k i * 10000000) ^ 2 := by
      have := pow_div_factorial_le_exp (pBe k i * d ^ 2) (by positivity) 2
      --> this : (pBe k i * d ^ 2) ^ 2 / ↑(Nat.factorial 2) ≤ rexp (pBe k i * d ^ 2)
      rw [neg_mul, exp_neg]
      --> ⊢ (rexp (pBe k i * d ^ 2))⁻¹ * d ^ 2 ≤ 2 / (pBe k i * 10000000) ^ 2
      calc _ ≤ ((pBe k i * d ^ 2) ^ 2 / (Nat.factorial 2))⁻¹ * d ^ 2 := by gcongr
        _ = 2 / (pBe k i * d) ^ 2 := by norm_num; /-> ⊢ 2 / (pBe k i * d ^ 2) ^ 2 * d ^ 2 = 2 / (pBe k i * d) ^ 2 -/ field_simp
        _ ≤ _ := by gcongr
    have K : 0 ≤ pC k i * farK k i := by unfold farK; /-> ⊢ 0 ≤ pC k i * (|pK k i| + 4 * pO k i + pBe k i ^ 2 / 2 + (5001 + 2 * (1 / √(2 * π * par k 0))) + (1 / pE k i - 1) * 5000) -/ positivity
    grw [← u]; /-> ⊢ -(pC k i * (2 / (pBe k i * 10000000) ^ 2) * farK k i) ≤ pC k i * rexp (-pBe k i * d ^ 2) * -(farK k i * d ^ 2) -/ linarith [mul_le_mul_of_nonneg_left ex K]
  rw [sum_neg_distrib] at S
  --> S : -∑ x ∈ range (nP k), pC k x * (2 / (pBe k x * 10000000) ^ 2) * farK k x ≤ …
  have := phi0 F hk (x := x)
  --> this : 0 ≤ phi k x
  have : 0 ≤ 2 * √(gg k x) * phi k x + 1 / ‖x - RR k (1-k) 51‖ := by positivity
  unfold Good; /-> ⊢ 1 / ‖x‖ ≤ ∑ i ∈ range (nP k), GG k i x * uu k i x + (2 * √(gg k x) * phi k x + par k 4 + 1 / ‖x - RR k (1 - k) 51‖) -/ linarith [F.2.2.2.2.1 k hk]
lemma good : ∀ᵐ x, Good k x := by
  filter_upwards [volume.ae_ne 0, volume.ae_ne (RR k (1-k) 51), ae_all_iff.2 fun i => volume.ae_ne (ax (qC k i))] with x x0 x1 x2
  --> x : Space;  x0 : x ≠ 0;  x1 : x ≠ RR k (1 - k) 51;  x2 : ∀ (i : ℕ), x ≠ ax (qC k i)
  rcases le_total 20000000 ‖x‖ with h | h
  --> h : 20000000 ≤ ‖x‖
  · exact far_ok F hk h
  --> h : ‖x‖ ≤ 20000000
  let c : ℂ := ⟨x 0, x 1⟩
  have e : x = cyl (x 2) ‖c‖ c.arg := by
    rw [cyl, Complex.norm_mul_cos_arg, Complex.norm_mul_sin_arg]; ext i; /-> i : Fin 3  ⊢ x.ofLp i = !₂[c.re, c.im, x.ofLp 2].ofLp i -/ fin_cases i <;> rfl
  have n := cyl_ax (x 2) ‖c‖ c.arg 0
  --> n : ‖cyl (x.ofLp 2) ‖c‖ c.arg - ax 0‖ = dax (x.ofLp 2) ‖c‖ 0
  simp only [← e, ax0, sub_zero, dax] at n
  --> n : ‖x‖ = √(‖c‖ * ‖c‖ + x.ofLp 2 * x.ofLp 2)
  rw [n] at h
  --> h : √(‖c‖ * ‖c‖ + x.ofLp 2 * x.ofLp 2) ≤ 20000000
  have hz := abs_le.1 ((abs_le_sqrt (x := x 2) (by nlinarith [sq_nonneg ‖c‖])).trans h)
  --> hz : -20000000 ≤ x.ofLp 2 ∧ x.ofLp 2 ≤ 20000000
  have hs := abs_le.1 ((abs_le_sqrt (x := ‖c‖) (by nlinarith [sq_nonneg (x 2)])).trans h)
  --> hs : -20000000 ≤ ‖c‖ ∧ ‖c‖ ≤ 20000000
  obtain ⟨a1,a2,a3,a4⟩ := F.2.2.2.2.2.1 k hk
  --> a1 : zb k 0 ≤ -20000000;  a2 : 20000000 ≤ zb k 100;  a3 : sb k 0 ≤ 0;  a4 : 20000000 ≤ sb k 50
  obtain ⟨i, hi, i1, i2⟩ := tile (zb k) 99 (a1.trans hz.1) (hz.2.trans a2)
  --> i : ℕ;  hi : i < 99 + 1;  i1 : zb k i ≤ x.ofLp 2;  i2 : x.ofLp 2 ≤ zb k (i + 1)
  obtain ⟨j, hj, j1, j2⟩ := tile (sb k) 49 (a3.trans (norm_nonneg c)) (hs.2.trans a4)
  --> j : ℕ;  hj : j < 49 + 1;  j1 : sb k j ≤ ‖c‖;  j2 : ‖c‖ ≤ sb k (j + 1)
  refine bad_ok F hk e c.abs_arg_le_pi x0 x1 x2 _ (F.2.2.2.2.2.2.1 i hi j hj k hk) ?_ ?_ (VV_le zero_le_one le_rfl) (VV_le le_rfl zero_le_one) <;>
    rw [abs_le] <;> constructor <;> linarith
end
end QM
end
end

-- Module D
section
noncomputable section
namespace QM
open Finset Numerics Real Filter
variable {k N : ℕ}
def LL (k m : ℕ) := nucleiOf 57 ZZ (YY k m)
lemma LL0 (k m y) : 0 ≤ Vn (LL k m) y := by
  rw [Vn, LL, sum_nucleiOf]; /-> ⊢ 0 ≤ ∑ a ∈ range 57, (ZZ a, !₂[YY k m a 0, YY k m a 1, YY k m a 2]).1 / ‖y - (ZZ a, !₂[YY k m a 0, YY k m a 1, YY k m a 2]).2‖ -/ exact sum_nonneg fun a _ => div_nonneg (ZZ_mem a).1 (norm_nonneg _)
lemma Vn_eq (k m y) : Vn (LL k m) y = ∑ a ∈ range 57, Zr a / ‖y - RR k k a‖ + 1 / ‖y - RR k m 51‖ := by
  have this (a) : ZZ a / ‖y - RR k m a‖ = Zr a / ‖y - RR k k a‖ + if a = 51 then 1 / ‖y - RR k m 51‖ else 0 := by
    by_cases h : a = 51
    --> h : a = 51
    · simp [h, Zr, ZZ]
    --> h : ¬a = 51
    · have this (j) : XX m a j = XX k a j := by unfold XX; rw [if_neg h, if_neg h]
      simp [h, Zr, RR, YY, mirror, this]
  rw [Vn, LL, sum_nucleiOf]
  --> ⊢ ∑ a ∈ range 57, (ZZ a, !₂[YY k m a 0, YY k m a 1, YY k m a 2]).1 / ‖y - (ZZ a, !₂[YY k m a 0, YY k m a 1, YY k m a 2]).2‖ = …
  refine (sum_congr rfl fun a _ => this a).trans ?_
  --> ⊢ ∑ a ∈ range 57, (Zr a / ‖y - RR k k a‖ + if a = 51 then 1 / ‖y - RR k m 51‖ else 0) = …
  simp [sum_add_distrib]
lemma RR0 : RR k k 51 = 0 := by ext i; /-> i : Fin 3  ⊢ (RR k k 51).ofLp i = WithLp.ofLp 0 i -/ fin_cases i <;> simp [RR, YY]
def TT (k p : ℕ) := tk Zr (RR k k) (pE k p) (pH k p) (pZe k p) (pAl k p) (pA k p) (pN k p)
lemma uu_eq (p y) : TT k p y = uu k p y + Vn (LL k k) y + pBe k p ^ 2 / 2 * ‖y - ax (pB k p)‖ ^ 2 + 2 * (1 / √(2 * π * ww k y)) := by
  have : tmol Zr (RR k k) (pE k p) y = ∑ a ∈ range 57, Zr a / ‖y - RR k k a‖ - VV k 1 y - (1 / pE k p - 1) * VV k 0 y := by
    simp only [tmol, VV, mul_sum, ← sum_sub_distrib]; /-> ⊢ ∑ a ∈ range 57, (Zr a * sing ‖y - RR k k a‖ - Zr a ^ 2 * cut ‖y - RR k k a‖ ^ 4 / 2 / pE k p) = ∑ x ∈ range 57, (Zr x / ‖y - RR k k x‖ - (1 * (Zr x * (1 / ‖y - RR k k x‖ - sing ‖y - RR k k x‖)) + Zr x ^ 2 * cut ‖y - RR k k x‖ ^ 4 / 2) - (1 / pE k p - 1) * (0 * (Zr x * (1 / ‖y - RR k k x‖ - sing ‖y - RR k k x‖)) + Zr x ^ 2 * cut ‖y - RR k k x‖ ^ 4 / 2)) -/ exact sum_congr rfl fun a _ => by ring
  simp only [TT, tk, this, uu, reg, pK, pO, Vn_eq, RR0, sub_zero]; ring
def PP (k p : ℕ) (x : Config N) : ℝ := ∑ i, ((TT k p (x i) + Ui (LL k k) i x) * gs (pBe k p) (pB k p) (x i) ^ 2 - gradSq (gs (pBe k p) (pB k p)) (x i) / 2)
lemma frame (k m) : (molecule 216 108 (LL k m)).groundEnergy = (molecule 216 108 (nucleiOf 57 ZZ (XX m))).groundEnergy := by
  let v : Space := !₂[vv k 0, vv k 1, vv k 2]
  rw [← groundEnergy_rigid (ℝ ∙ v).reflection (-!₂[mirror k k 51 0, mirror k k 51 1, mirror k k 51 2]) 216 108 (nucleiOf 57 ZZ (XX m))]
  --> ⊢ … = (molecule 216 108 (List.map (fun n => (n.1, (ℝ ∙ v).reflection n.2 + -!₂[mirror k k 51 0, mirror k k 51 1, mirror k k 51 2])) (nucleiOf 57 ZZ (XX m)))).groundEnergy
  refine congrArg (fun l => (molecule 216 108 l).groundEnergy) ?_
  --> ⊢ LL k m = List.map … (nucleiOf 57 ZZ (XX m))
  simp only [LL, nucleiOf, List.map_map]
  --> ⊢ List.map (fun a => (ZZ a, !₂[YY k m a 0, YY k m a 1, YY k m a 2])) (List.range 57) = List.map (… ∘ fun a => (ZZ a, !₂[XX m a 0, XX m a 1, XX m a 2])) (List.range 57)
  refine List.map_congr_left fun a _ => Prod.ext rfl ?_
  --> a : ℕ;  x✝ : a ∈ List.range 57  ⊢ ….2 = (… a).2
  simp only [Function.comp, Submodule.reflection_singleton_apply]
  --> ⊢ … = 2 • (inner ℝ v !₂[XX m a 0, XX m a 1, XX m a 2] / ↑‖v‖ ^ 2) • v - !₂[XX m a 0, XX m a 1, XX m a 2] + …
  ext j
  --> j : Fin 3  ⊢ ….ofLp j = (… + …).ofLp j
  fin_cases j <;> simp [YY, mirror, v, EuclideanSpace.norm_sq_eq, PiLp.inner_apply, Fin.sum_univ_three, sum_range_succ] <;> ring
section
variable (F : C.Facts) (hk : k < 2)
include F hk
lemma pointw : ∀ᵐ x : Config N, (molecule N 108 (LL k (1-k))).potential x ≤ (molecule N 108 (LL k k)).potential x +
    ∑ p ∈ range (nP k), pC k p * PP k p x + (selfE k + N * par k 4 + rep k (1-k) - rep k k) := by
  filter_upwards [ae_distinct, ae_all_iff.2 (ae_particle (good F hk))] with x hd hg
  --> x : Config N;  hd : ∀ (i j : Fin N), i ≠ j → x i ≠ x j;  hg : ∀ (i : Fin N), Good k (x i)
  have g0 (y) : 0 ≤ gg k y := sum_nonneg fun p hp => mul_nonneg (fP F hk hp).1.le (exp_pos _).le
  have w0 (y) : 0 < ww k y := wid_pos F hk _
  have K := (posKernel_rank_one (Sum.elim (fun i : Fin N => √(gg k (x i))) fun _ : Fin (nQ k) => 1)).mul
    (posKernel_cloud_coulomb (Sum.elim x fun a : Fin (nQ k) => ax (qC k a)) (s := Sum.elim (fun i => ww k (x i)) fun a => qV k a)
      (by rintro (i | a); /-> i : Fin N  ⊢ 0 < Sum.elim (fun i => ww k (x i)) (fun a => qV k ↑a) (Sum.inl i) -/ exacts [w0 _, (F.2.1 k hk a a.2).2]))
  --> K : PosKernel fun x_1 y => Sum.elim (fun i => √(gg k (x i))) (fun x => 1) x_1 * Sum.elim (fun i => √(gg k (x i))) (fun x => 1) y * softCoulomb (1 / √(Sum.elim (fun i => ww k (x i)) (fun a => qV k ↑a) x_1 + Sum.elim (fun i => ww k (x i)) (fun a => qV k ↑a) y)) ‖Sum.elim x (fun a => ax (qC k ↑a)) x_1 - Sum.elim x (fun a => ax (qC k ↑a)) y‖
  have O := K.onsager Sum.inl univ (fun a : Fin (nQ k) => qQ k a) Sum.inr
  simp only [Sum.elim_inl, Sum.elim_inr, mul_one, one_mul] at O
  have e1 (y) : ∑ a : Fin (nQ k), qQ k a * (√(gg k y) * softCoulomb (1 / √(ww k y + qV k a)) ‖y - ax (qC k a)‖) = √(gg k y) * phi k y := by
    rw [phi, sum_range, mul_sum]; /-> ⊢ … = ∑ i, √(gg k y) * (qQ k ↑i * softCoulomb (1 / √(ww k y + qV k ↑i)) ‖y - ax (qC k ↑i)‖) -/ exact sum_congr rfl fun _ _ => by ring
  have e2 : ∑ a : Fin (nQ k), ∑ b : Fin (nQ k), qQ k a * softCoulomb (1 / √(qV k a + qV k b)) ‖ax (qC k a) - ax (qC k b)‖ * qQ k b = selfE k := by
    have this (a b) : ‖ax a - ax b‖ = |a - b| := by simp [ax, len3_eq, len3, sqrt_mul_self_eq_abs]
    simp only [selfE, sum_range, soft, softCoulomb_eq_boys, this]
  have e3 (y) : softCoulomb (1 / √(ww k y + ww k y)) ‖y - y‖ = 2 * (1 / √(2 * π * ww k y)) := by
    rw [sub_self, norm_zero, softCoulomb_zero, show 2 * π * ww k y = π * (ww k y + ww k y) by ring, sqrt_mul pi_pos.le]; /-> ⊢ 2 * (1 / √(ww k y + ww k y)) / √π = 2 * (1 / (√π * √(ww k y + ww k y))) -/ ring
  simp only [e1, e2, e3, mul_self_sqrt (g0 _)] at O
  --> O : ∑ x_1, (√(gg k (x x_1)) * phi k (x x_1) - gg k (x x_1) * (2 * (1 / √(2 * π * ww k (x x_1)))) / 2) - selfE k / 2 ≤ ∑ i, ∑ j < i, √(gg k (x i)) * √(gg k (x j)) * softCoulomb (1 / √(ww k (x i) + ww k (x j))) ‖x i - x j‖
  have O2 := O.trans (c := (∑ i, ∑ j, gg k (x i) * (1 / ‖x i - x j‖)) / 2) (by
    --> ⊢ ∑ i, ∑ j < i, √(gg k (x i)) * √(gg k (x j)) * softCoulomb (1 / √(ww k (x i) + ww k (x j))) ‖x i - x j‖ ≤ (∑ i, ∑ j, gg k (x i) * (1 / ‖x i - x j‖)) / 2
    rw [sum_tri _ (by simp)]; simp only [sum_div]
    --> ⊢ … ≤ ∑ x_1, ∑ i < x_1, (gg k (x x_1) * (1 / ‖x x_1 - x i‖) + gg k (x i) * (1 / ‖x i - x x_1‖)) / 2
    refine sum_le_sum fun i _ => sum_le_sum fun j hj => ?_
    --> i : Fin N;  x✝ : i ∈ univ;  j : Fin N;  hj : j ∈ Iio i
    --> ⊢ … ≤ (gg k (x i) * (1 / ‖x i - x j‖) + gg k (x j) * (1 / ‖x j - x i‖)) / 2
    grw [softCoulomb_le _ (norm_sub_pos_iff.2 (hd i j (mem_Iio.1 hj).ne'))]
    --> ⊢ √(gg k (x i)) * √(gg k (x j)) * (1 / ‖x i - x j‖) ≤ …
    rw [norm_sub_rev (x j)]
    --> ⊢ … ≤ (gg k (x i) * (1 / ‖x i - x j‖) + gg k (x j) * (1 / ‖x i - x j‖)) / 2
    have := two_mul_le_add_sq √(gg k (x i)) √(gg k (x j))
    --> this : 2 * √(gg k (x i)) * √(gg k (x j)) ≤ √(gg k (x i)) ^ 2 + √(gg k (x j)) ^ 2
    simp only [sq_sqrt (g0 _)] at this
    --> this : 2 * √(gg k (x i)) * √(gg k (x j)) ≤ gg k (x i) + gg k (x j)
    linarith [mul_le_mul_of_nonneg_right this (show 0 ≤ 1 / ‖x i - x j‖ by positivity)])
  --> O2 : ∑ x_1, (√(gg k (x x_1)) * phi k (x x_1) - gg k (x x_1) * (2 * (1 / √(2 * π * ww k (x x_1)))) / 2) - selfE k / 2 ≤ (∑ i, ∑ j, gg k (x i) * (1 / ‖x i - x j‖)) / 2
  have e4 : ∑ p ∈ range (nP k), pC k p * PP k p x = ∑ i, (∑ p ∈ range (nP k), GG k p (x i) * uu k p (x i) +
      gg k (x i) * (2 * (1 / √(2 * π * ww k (x i))) + ∑ j, 1 / ‖x i - x j‖)) := by
    simp only [PP, mul_sum]; rw [sum_comm]
    --> ⊢ ∑ y, ∑ x_1 ∈ range (nP k), pC k x_1 * ((TT k x_1 (x y) + Ui (LL k k) y x) * gs (pBe k x_1) (pB k x_1) (x y) ^ 2 - gradSq (gs (pBe k x_1) (pB k x_1)) (x y) / 2) = …
    refine sum_congr rfl fun i _ => ?_
    --> i : Fin N;  x✝ : i ∈ univ
    --> ⊢ ∑ x_1 ∈ range (nP k), pC k x_1 * ((TT k x_1 (x i) + Ui (LL k k) i x) * gs (pBe k x_1) (pB k x_1) (x i) ^ 2 - gradSq (gs (pBe k x_1) (pB k x_1)) (x i) / 2) = … + …
    rw [gg, sum_mul, ← sum_add_distrib]
    --> ⊢ … = ∑ x_1 ∈ range (nP k), (GG k x_1 (x i) * uu k x_1 (x i) + GG k x_1 (x i) * …)
    refine sum_congr rfl fun p _ => ?_
    --> p : ℕ;  x✝ : p ∈ range (nP k)
    --> ⊢ pC k p * ((TT k p (x i) + Ui (LL k k) i x) * gs (pBe k p) (pB k p) (x i) ^ 2 - gradSq (gs (pBe k p) (pB k p)) (x i) / 2) = GG k p (x i) * uu k p (x i) + GG k p (x i) * …
    simp only [uu_eq, gs_grad, gs_sq, GG, Ui]; ring
  have S := sum_le_sum (s := univ) fun i _ => (hg i : _ ≤ _)
  --> S : ∑ i, 1 / ‖x i‖ ≤ ∑ i, (∑ i_1 ∈ range (nP k), GG k i_1 (x i) * uu k i_1 (x i) + (2 * √(gg k (x i)) * phi k (x i) + par k 4 + 1 / ‖x i - RR k (1 - k) 51‖))
  have r (m) : nuclearRepulsion (LL k m) = rep k m := nuclearRepulsion_nucleiOf
  simp only [e4, pot_eq, r, Vn_eq, RR0, sub_zero, mul_add, sum_add_distrib]
  simp only [sum_add_distrib, sum_sub_distrib, mul_assoc 2 (√_), ← mul_sum, ← sum_div, sum_const, card_univ, Fintype.card_fin, nsmul_eq_mul] at S O2
  --> S : ∑ i, 1 / ‖x i‖ ≤ ∑ x_1, ∑ i ∈ range (nP k), GG k i (x x_1) * uu k i (x x_1) + (2 * ∑ i, √(gg k (x i)) * phi k (x i) + ↑N * par k 4 + ∑ x_1, 1 / ‖x x_1 - RR k (1 - k) 51‖)
  --> O2 : ∑ x_1, √(gg k (x x_1)) * phi k (x x_1) - (∑ i, gg k (x i) * (2 * (1 / √(2 * π * ww k (x i))))) / 2 - selfE k / 2 ≤ (∑ x_1, gg k (x x_1) * ∑ i, 1 / ‖x x_1 - x i‖) / 2
  --> ⊢ (long)
  linarith
lemma piece_le {p} (hp : p ∈ range (nP k)) {ψ : ℕ → Config N → ℝ} (hs : ∀ m, (molecule N 108 (LL k k)).IsState (ψ m))
    (hl : Tendsto (fun m => (molecule N 108 (LL k k)).energy (ψ m)) atTop (nhds (molecule N 108 (LL k k)).groundEnergy))
    {ε : ℝ} (hε : 0 < ε) : ∀ᶠ m in atTop, ∫ x, PP k p x * ψ m x ^ 2 ≤ pP k p + ε := by
  obtain ⟨-,b,e,h,o,a,-⟩ := fP F hk hp
  --> b : 0 < pBe k p;  e : 0 < pE k p;  h : 0 ≤ pH k p;  o : 0 ≤ 1 - pE k p - pH k p;  a : 0 < pAl k p
  obtain ⟨η, η0, hη⟩ := exists_pos_mul_lt hε (N / 2 + 1)
  --> η : ℝ;  η0 : 0 < η;  hη : (↑N / 2 + 1) * η < ε
  filter_upwards [((hl.sub_const (molecule N 108 (LL k k)).groundEnergy).const_mul (pBe k p / η + N)).eventually_lt_const (u := η) (by simpa)] with m hm
  --> m : ℕ
  --> hm : (pBe k p / η + ↑N) * ((molecule N 108 (LL k k)).energy (ψ m) - (molecule N 108 (LL k k)).groundEnergy) < η
  obtain ⟨s1,s2,P,n1⟩ := hs m
  --> s1 : ContDiff ℝ (↑⊤) (ψ m);  s2 : HasCompactSupport (ψ m)
  --> P : (molecule N 108 (LL k k)).Allowed (ψ m);  n1 : ∫ (x : Fin N → Space), ψ m x ^ 2 = 1
  generalize ψ m = u at *
  --> u : Config N → ℝ
  --> hm : (pBe k p / η + ↑N) * ((molecule N 108 (LL k k)).energy u - (molecule N 108 (LL k k)).groundEnergy) < η
  --> s1 : ContDiff ℝ (↑⊤) u;  s2 : HasCompactSupport u;  P : (molecule N 108 (LL k k)).Allowed u
  --> n1 : ∫ (x : Fin N → Space), u x ^ 2 = 1  ⊢ ∫ (x : Config N), PP k p x * u x ^ 2 ≤ pP k p + ε
  have T : Test u := ⟨s1,s2⟩
  have g := gs_trial b (pB k p)
  --> g : Trial (gs (pBe k p) (pB k p))
  have hw : Weight (gradSq (gs (pBe k p) (pB k p))) := by fun_prop
  have A := localM (LL0 k k) ((regular_molecule N 108 _).le_groundEnergy_iff.1 le_rfl) T P (gs_smooth _ _) hw
    (fun y => by rw [gs_sq, exp_le_one_iff, neg_mul, neg_nonpos]; positivity) (div_pos b η0) η0 (fun y => by
      --> y : Space  ⊢ gradSq (gs (pBe k p) (pB k p)) y ≤ η * (pBe k p / η)
      rw [gs_grad, gs_sq, mul_div_cancel₀ _ η0.ne', neg_mul, exp_neg, mul_inv_le_iff₀ (exp_pos _)]
      --> ⊢ pBe k p ^ 2 * ‖y - ax (pB k p)‖ ^ 2 ≤ pBe k p * rexp (pBe k p * ‖y - ax (pB k p)‖ ^ 2)
      nlinarith [add_one_le_exp (pBe k p * ‖y - ax (pB k p)‖ ^ 2)])
  --> A : ∑ i, ((∫ (x : Config N), gradSqOf i (fun x => gs (pBe k p) (pB k p) (x i) * u x) x) / 2 + ∫ (x : Config N), Ui (LL k k) i x * (gs (pBe k p) (pB k p) (x i) * u x) ^ 2) ≤ (pBe k p / η + ↑N) * ((molecule N 108 (LL k k)).energy u - (molecule N 108 (LL k k)).groundEnergy * ∫ (x : Config N), u x ^ 2) + ∫ (x : Config N), (∑ i, (gradSq (gs (pBe k p) (pB k p)) (x i) + η) / 2) * u x ^ 2
  have B := kin_le Zr (R := RR k k) (fun a ha b hb => by rw [RR, RR, len3_eq]; exact F.2.2.2.1 k hk a ha b hb) e h o a b (pZe k p) (pA k p) (pB k p) (pN k p) T P n1
  --> B : ∑ i, ∫ (x : Config N), tk Zr (RR k k) (pE k p) (pH k p) (pZe k p) (pAl k p) (pA k p) (pN k p) (x i) * (gs (pBe k p) (pB k p) (x i) * u x) ^ 2 ≤ ∑ i, (∫ (x : Config N), gradSqOf i (fun x => gs (pBe k p) (pB k p) (x i) * u x) x) / 2 + 2 * (1 - pE k p - pH k p) * pcost (pAl k p) (pA k p) (pBe k p) (pB k p) (pN k p)
  have tw : Weight (TT k p) := w_tk ..
  rw [← TT] at B
  --> B : ∑ i, ∫ (x : Config N), TT k p (x i) * … ≤ …
  unfold PP pP
  --> ⊢ ∫ (x : Config N), (∑ i, ((TT k p (x i) + Ui (LL k k) i x) * gs (pBe k p) (pB k p) (x i) ^ 2 - gradSq (gs (pBe k p) (pB k p)) (x i) / 2)) * u x ^ 2 ≤ 2 * (1 - pE k p - pH k p) * pcost (pAl k p) (pA k p) (pBe k p) (pB k p) (pN k p) + ε
  generalize TT k p = t at *
  --> t : Space → ℝ;  B : ∑ i, ∫ (x : Config N), t (x i) * … ≤ …;  tw : Weight t
  --> ⊢ ∫ (x : Config N), (∑ i, ((t (x i) + Ui (LL k k) i x) * gs (pBe k p) (pB k p) (x i) ^ 2 - …)) * u x ^ 2 ≤ …
  generalize gs (pBe k p) (pB k p) = f at *
  --> f : Space → ℝ;  g : Trial f;  hw : Weight (gradSq f)
  --> A : ∑ i, ((∫ (x : Config N), gradSqOf i (fun x => f (x i) * u x) x) / 2 + ∫ (x : Config N), Ui (LL k k) i x * (f (x i) * u x) ^ 2) ≤ … + ∫ (x : Config N), (∑ i, (gradSq f (x i) + η) / 2) * u x ^ 2
  --> B : ∑ i, ∫ (x : Config N), t (x i) * (f (x i) * u x) ^ 2 ≤ ∑ i, (∫ (x : Config N), gradSqOf i (fun x => f (x i) * u x) x) / 2 + …
  --> ⊢ ∫ (x : Config N), (∑ i, ((t (x i) + Ui (LL k k) i x) * f (x i) ^ 2 - gradSq f (x i) / 2)) * u x ^ 2 ≤ …
  generalize gradSq f = d at *
  --> d : Space → ℝ;  hw : Weight d;  A : … ≤ … + ∫ (x : Config N), (∑ i, (d (x i) + η) / 2) * u x ^ 2
  --> ⊢ ∫ (x : Config N), (∑ i, (… - d (x i) / 2)) * u x ^ 2 ≤ …
  have fs : Slow f := by fun_prop
  have this (x : Config N) : (∑ i, ((t (x i) + Ui (LL k k) i x) * f (x i) ^ 2 - d (x i) / 2)) * u x ^ 2 =
      ∑ i, t (x i) * (f (x i) * u x) ^ 2 + ∑ i, Ui (LL k k) i x * (f (x i) * u x) ^ 2 - (∑ i, (d (x i) + η) / 2) * u x ^ 2 + N * η / 2 * u x ^ 2 := by
    simp [add_mul, mul_pow, ← mul_assoc, ← sum_mul, ← sum_div, sum_add_distrib]; /-> ⊢ (∑ x_1, t (x x_1) * f (x x_1) ^ 2 + ∑ x_1, Ui (LL k k) x_1 x * f (x x_1) ^ 2 - (∑ i, d (x i)) / 2) * u x ^ 2 = (∑ i, t (x i) * f (x i) ^ 2) * u x ^ 2 + (∑ i, Ui (LL k k) i x * f (x i) ^ 2) * u x ^ 2 - (∑ i, d (x i) + ↑N * η) / 2 * u x ^ 2 + ↑N * η / 2 * u x ^ 2 -/ ring
  simp (disch := first | fun_prop | (intros; fun_prop)) only [this, integral_add, integral_sub, integral_finsetSum, integral_const_mul, n1]
  --> ⊢ (((∑ i, ∫ (a : Config N), t (a i) * (f (a i) * u a) ^ 2) + ∑ i, ∫ (a : Config N), Ui (LL k k) i a * (f (a i) * u a) ^ 2) - ∫ (a : Config N), (∑ i, (d (a i) + η) / 2) * u a ^ 2) + ↑N * η / 2 * 1 ≤ …
  rw [n1, sum_add_distrib] at A
  --> A : ∑ x, (∫ (x_1 : Config N), gradSqOf x (fun x_2 => f (x_2 x) * u x_2) x_1) / 2 + ∑ x, ∫ (x_1 : Config N), Ui (LL k k) x x_1 * (f (x_1 x) * u x_1) ^ 2 ≤ (pBe k p / η + ↑N) * ((molecule N 108 (LL k k)).energy u - … * 1) + …
  linarith
attribute [local irreducible] LL PP rep selfE pP in
set_option maxHeartbeats 400000 in
lemma sideN (N) : (molecule N 108 (LL k (1-k))).groundEnergy ≤ (molecule N 108 (LL k k)).groundEnergy +
    (∑ p ∈ range (nP k), pC k p * pP k p + (selfE k + N * par k 4 + rep k (1-k) - rep k k)) := by
  have R (m) := regular_molecule N 108 (LL k m)
  --> R : ∀ (m : ℕ), Regular (molecule N 108 (LL k m))
  have low (m) := (R m).le_groundEnergy_iff_states.1 le_rfl
  --> low : ∀ (m : ℕ) (ψ : (Fin N → Space) → ℝ), (molecule N 108 (LL k m)).IsState ψ → (molecule N 108 (LL k m)).groundEnergy ≤ (molecule N 108 (LL k m)).energy ψ
  obtain ⟨en, -, hl, hm⟩ := exists_seq_tendsto_sInf (S := (molecule N 108 (LL k k)).energy '' {ψ | (molecule N 108 (LL k k)).IsState ψ})
    (by by_contra c
        --> c : ¬((molecule N 108 (LL k k)).energy '' {ψ | (molecule N 108 (LL k k)).IsState ψ}).Nonempty
        --> ⊢ False
        have := ((R k).le_groundEnergy_iff_states (E := (molecule N 108 (LL k k)).groundEnergy + 1)).2 fun ψ h => (c ⟨_, ψ, h, rfl⟩).elim
        --> this : (molecule N 108 (LL k k)).groundEnergy + 1 ≤ (molecule N 108 (LL k k)).groundEnergy
        linarith) ⟨_, by rintro _ ⟨ψ, h, rfl⟩; /-> ψ : (Fin N → Space) → ℝ;  h : ψ ∈ {ψ | (molecule N 108 (LL k k)).IsState ψ}  ⊢ ?m.98 ≤ (molecule N 108 (LL k k)).energy ψ -/ exact low k ψ h⟩
  --> en : ℕ → ℝ
  --> hl : Tendsto en atTop (nhds (sInf ((molecule N 108 (LL k k)).energy '' {ψ | (molecule N 108 (LL k k)).IsState ψ})))
  --> hm : ∀ (n : ℕ), en n ∈ (molecule N 108 (LL k k)).energy '' {ψ | (molecule N 108 (LL k k)).IsState ψ}
  choose ψ hs he using hm
  --> ψ : ℕ → (Fin N → Space) → ℝ;  hs : ∀ (n : ℕ), ψ n ∈ {ψ | (molecule N 108 (LL k k)).IsState ψ}
  --> he : ∀ (n : ℕ), (molecule N 108 (LL k k)).energy (ψ n) = en n
  obtain rfl := funext he
  --> hl : Tendsto (fun x => (molecule N 108 (LL k k)).energy (ψ x)) atTop …
  --> he : ∀ (n : ℕ), (molecule N 108 (LL k k)).energy (ψ n) = (fun x => (molecule N 108 (LL k k)).energy (ψ x)) n
  refine le_of_forall_pos_le_add fun ε hε => ?_
  --> ε : ℝ;  hε : 0 < ε
  --> ⊢ (molecule N 108 (LL k (1 - k))).groundEnergy ≤ (molecule N 108 (LL k k)).groundEnergy + (∑ p ∈ range (nP k), pC k p * pP k p + (selfE k + ↑N * par k 4 + rep k (1 - k) - rep k k)) + ε
  obtain ⟨η, η0, hη⟩ := exists_pos_mul_lt hε (∑ p ∈ range (nP k), pC k p + 1)
  --> η : ℝ;  η0 : 0 < η;  hη : (∑ p ∈ range (nP k), pC k p + 1) * η < ε
  obtain ⟨m, A, B⟩ := (((eventually_all_finset _).2 fun p hp => piece_le F hk hp hs hl η0).and
    (hl.eventually_lt_const (lt_add_of_pos_right (molecule N 108 (LL k k)).groundEnergy η0))).exists
  --> m : ℕ;  A : ∀ i ∈ range (nP k), ∫ (x : Config N), PP k i x * ψ m x ^ 2 ≤ pP k i + η
  --> B : (molecule N 108 (LL k k)).energy (ψ m) < (molecule N 108 (LL k k)).groundEnergy + η
  have tr (L L' u) (h : (molecule N 108 L).IsState u) : (molecule N 108 L').IsState u := h
  have Lw := low (1-k) (ψ m) (tr _ _ _ (hs m))
  --> Lw : (molecule N 108 (LL k (1 - k))).groundEnergy ≤ (molecule N 108 (LL k (1 - k))).energy (ψ m)
  obtain ⟨s1,s2,P,n1⟩ := hs m
  --> s1 : ContDiff ℝ (↑⊤) (ψ m);  s2 : HasCompactSupport (ψ m)
  --> P : (molecule N 108 (LL k k)).Allowed (ψ m);  n1 : ∫ (x : Fin N → Space), ψ m x ^ 2 = 1
  generalize ψ m = u at *
  --> u : (Fin N → Space) → ℝ;  A : ∀ i ∈ range (nP k), ∫ (x : Config N), PP k i x * u x ^ 2 ≤ pP k i + η
  --> B : (molecule N 108 (LL k k)).energy u < (molecule N 108 (LL k k)).groundEnergy + η
  --> Lw : (molecule N 108 (LL k (1 - k))).groundEnergy ≤ (molecule N 108 (LL k (1 - k))).energy u
  --> s1 : ContDiff ℝ (↑⊤) u;  s2 : HasCompactSupport u;  P : (molecule N 108 (LL k k)).Allowed u
  --> n1 : ∫ (x : Fin N → Space), u x ^ 2 = 1
  have T : Test u := ⟨s1,s2⟩
  have W := pointw F hk (N := N)
  --> W : ∀ᵐ (x : Config N), (molecule N 108 (LL k (1 - k))).potential x ≤ (molecule N 108 (LL k k)).potential x + ∑ p ∈ range (nP k), pC k p * PP k p x + (selfE k + ↑N * par k 4 + rep k (1 - k) - rep k k)
  generalize selfE k + N * par k 4 + rep k (1-k) - rep k k = c at *
  --> c : ℝ;  W : ∀ᵐ (x : Config N), … ≤ … + c  ⊢ … ≤ … + (∑ p ∈ range (nP k), pC k p * pP k p + c) + ε
  have I (p) (hp : p ∈ range (nP k)) : Integrable fun x => pC k p * (PP k p x * u x ^ 2) := by
    have g := gs_trial (fP F hk hp).2.1 (pB k p)
    --> g : Trial (gs (pBe k p) (pB k p))
    have : Weight (PP (N := N) k p) := by unfold PP TT; simp only [gs_grad]; /-> ⊢ Weight fun x => ∑ x_1, ((tk Zr (RR k k) (pE k p) (pH k p) (pZe k p) (pAl k p) (pA k p) (pN k p) (x x_1) + Ui (LL k k) x_1 x) * gs (pBe k p) (pB k p) (x x_1) ^ 2 - pBe k p ^ 2 * ‖x x_1 - ax (pB k p)‖ ^ 2 * gs (pBe k p) (pB k p) (x x_1) ^ 2 / 2) -/ fun_prop
    fun_prop
  have I1 := integrable_finsetSum _ I
  --> I1 : Integrable (fun a => ∑ i ∈ range (nP k), pC k i * (PP k i a * u a ^ 2)) volume
  have I2 (m) : Integrable fun x => (molecule N 108 (LL k m)).potential x * u x ^ 2 := (R m).weight.mul_rapid (by fun_prop) |>.integrable
  have I3 : Integrable fun x => c * u x ^ 2 := by fun_prop
  have H := integral_mono_ae (I2 (1-k)) (((I2 k).add I1).add I3) (W.mono fun x hx => by
    --> x : Config N
    --> hx : (molecule N 108 (LL k (1 - k))).potential x ≤ (molecule N 108 (LL k k)).potential x + ∑ p ∈ range (nP k), pC k p * PP k p x + c
    --> ⊢ (fun x => (molecule N 108 (LL k (1 - k))).potential x * u x ^ 2) x ≤ (((fun x => (molecule N 108 (LL k k)).potential x * u x ^ 2) + fun a => ∑ i ∈ range (nP k), pC k i * (PP k i a * u a ^ 2)) + fun x => c * u x ^ 2) x
    simpa only [Pi.add_apply, add_mul, sum_mul, mul_assoc] using mul_le_mul_of_nonneg_right hx (sq_nonneg (u x)))
  --> H : ∫ (x : Fin N → Space), (molecule N 108 (LL k (1 - k))).potential x * u x ^ 2 ≤ ∫ (x : Fin N → Space), (((fun x => (molecule N 108 (LL k k)).potential x * u x ^ 2) + fun a => ∑ i ∈ range (nP k), pC k i * (PP k i a * u a ^ 2)) + fun x => c * u x ^ 2) x
  rw [integral_add' ((I2 k).add I1) I3, integral_add' (I2 k) I1, integral_finsetSum _ I] at H
  --> H : … ≤ ((∫ (a : Fin N → Space), (molecule N 108 (LL k k)).potential a * u a ^ 2) + ∑ i ∈ range (nP k), ∫ (a : Config N), pC k i * (PP k i a * u a ^ 2)) + ∫ (a : Fin N → Space), c * u a ^ 2
  simp only [integral_const_mul, n1] at H
  --> H : … ≤ (… + ∑ x ∈ range (nP k), pC k x * ∫ (a : Config N), PP k x a * u a ^ 2) + c * 1
  have S := sum_le_sum fun p hp => mul_le_mul_of_nonneg_left (A p hp) (fP F hk hp).1.le
  --> S : ∑ i ∈ range (nP k), pC k i * ∫ (x : Config N), PP k i x * u x ^ 2 ≤ ∑ i ∈ range (nP k), pC k i * (pP k i + η)
  simp only [mul_add, sum_add_distrib, ← sum_mul] at S
  --> S : … ≤ ∑ x ∈ range (nP k), pC k x * pP k x + (∑ i ∈ range (nP k), pC k i) * η
  rw [energy_eq (R _).weight T.trial] at B Lw
  --> B : ∑ i, (∫ (x : Config N), gradSqOf i u x) / (2 * (molecule N 108 (LL k k)).mass i) + ∫ (x : Fin N → Space), (molecule N 108 (LL k k)).potential x * u x ^ 2 < …
  --> Lw : … ≤ ∑ i, (∫ (x : Config N), gradSqOf i u x) / (2 * (molecule N 108 (LL k (1 - k))).mass i) + ∫ (x : Fin N → Space), (molecule N 108 (LL k (1 - k))).potential x * u x ^ 2
  simp only [show ∀ L i, (molecule N 108 L).mass i = 1 from fun _ _ => rfl] at B Lw
  --> B : ∑ x, (∫ (x_1 : Config N), gradSqOf x u x_1) / (2 * 1) + … < …
  --> Lw : … ≤ ∑ x, (∫ (x_1 : Config N), gradSqOf x u x_1) / (2 * 1) + …
  linarith
lemma side : (molecule 216 108 (nucleiOf 57 ZZ (XX (1-k)))).groundEnergy ≤ (molecule 216 108 (nucleiOf 57 ZZ (XX k))).groundEnergy + Numerics.total k := by
  have := sideN F hk 216
  --> this : (molecule 216 108 (LL k (1 - k))).groundEnergy ≤ (molecule 216 108 (LL k k)).groundEnergy + (∑ p ∈ range (nP k), pC k p * pP k p + (selfE k + ↑216 * par k 4 + rep k (1 - k) - rep k k))
  rw [frame, frame, Nat.cast_ofNat] at this; /-> this : (molecule 216 108 (nucleiOf 57 ZZ (XX (1 - k)))).groundEnergy ≤ (molecule 216 108 (nucleiOf 57 ZZ (XX k))).groundEnergy + (∑ p ∈ range (nP k), pC k p * pP k p + (selfE k + 216 * par k 4 + rep k (1 - k) - rep k k)) -/ exact this
end
set_option maxRecDepth 9000 in
lemma both (F : C.Facts) : -Numerics.total 0 ≤ quantity ∧ quantity ≤ Numerics.total 1 := by
  have a := side F (k := 0) (by simp); have b := side F (k := 1) (by simp)
  --> a : (molecule 216 108 (nucleiOf 57 ZZ (XX (1 - 0)))).groundEnergy ≤ (molecule 216 108 (nucleiOf 57 ZZ (XX 0))).groundEnergy + total 0
  --> b : (molecule 216 108 (nucleiOf 57 ZZ (XX (1 - 1)))).groundEnergy ≤ (molecule 216 108 (nucleiOf 57 ZZ (XX 1))).groundEnergy + total 1
  have e0 : nucleiOf 57 ZZ (XX 0) = moved := rfl
  have e1 : nucleiOf 57 ZZ (XX 1) = nuclei := rfl
  simp only [Nat.sub_zero, Nat.sub_self, e0, e1] at a b
  --> a : (molecule 216 108 nuclei).groundEnergy ≤ (molecule 216 108 moved).groundEnergy + total 0
  --> b : (molecule 216 108 moved).groundEnergy ≤ (molecule 216 108 nuclei).groundEnergy + total 1
  unfold quantity; /-> ⊢ -total 0 ≤ (molecule 216 108 moved).groundEnergy - (molecule 216 108 nuclei).groundEnergy ∧ (molecule 216 108 moved).groundEnergy - (molecule 216 108 nuclei).groundEnergy ≤ total 1 -/ constructor <;> linarith
end QM
end
end

-- Module Main
def Main.Facts : Prop :=
  (((Numerics.«total» (0 : ℕ)) ≤ (14.42871 : ℝ)) ∧ ((Numerics.«total» (1 : ℕ)) < (14.28940 : ℝ))) ∧
  True
theorem Facts.C (h : _root_.Facts) : C.Facts :=
  ⟨h.1, h.2.1, h.2.2.1, h.2.2.2.1, h.2.2.2.2.1, h.2.2.2.2.2.1, h.2.2.2.2.2.2.1, trivial⟩
theorem Facts.Main (h : _root_.Facts) : Main.Facts :=
  ⟨h.2.2.2.2.2.2.2.1, trivial⟩
section
theorem main : Facts → Claim (-14.42871) ∧ ¬Claim (14.28940) := by
  intro h
  --> h : Facts
  have H := QM.both h.C
  --> H : -Numerics.total 0 ≤ quantity ∧ quantity ≤ Numerics.total 1
  have M := h.Main.1
  --> M : Numerics.total 0 ≤ 14.42871 ∧ Numerics.total 1 < 14.28940
  exact ⟨(neg_le_neg M.1).trans H.1, not_le.2 (H.2.trans_lt M.2)⟩
end
```
